# The stability of electron–positron matter: bounds proved in Lean

## Problem

I want a rigorous lower bound on the energy per particle of matter made of electrons and positrons that holds for any number of each. The same model describes electrons and holes of equal mass in a strongly illuminated semiconductor. The Hamiltonian is the nonrelativistic Coulomb one, with no annihilation. All the particles move, and both kinds are fermions of spin 1/2. The lowest energy per particle is believed to be that of a dilute gas of Ps₂ molecules, so the known value is a quarter of that molecule's published energy, -0.129001 hartree.

## Result

The exact value is between -0.1492185 and -0.1289986. The bounds differ by 14% of the size of the lower one.

## The claim in Lean 4

```lean
import Mathlib

open MeasureTheory

abbrev Space := EuclideanSpace ℝ (Fin 3)

/-- The mass of a positive particle, as a multiple of the electron's. -/
noncomputable def massRatio : ℝ := 1

/-- The kind of a particle: the sign of its charge, and its spin. -/
structure Kind where
  positive : Bool
  up : Bool

noncomputable def charge (kind : Kind) : ℝ := if kind.positive then 1 else -1

noncomputable def mass (kind : Kind) : ℝ := if kind.positive then massRatio else 1

/-- `ψ` is a normalised state of `N` fermions of the given kinds. -/
def IsState {N : ℕ} (kind : Fin N → Kind) (ψ : (Fin N → Space) → ℝ) : Prop :=
  ContDiff ℝ (⊤ : ℕ∞) ψ ∧ HasCompactSupport ψ ∧
    (∀ i j : Fin N, i ≠ j → kind i = kind j → ∀ x, ψ (x ∘ Equiv.swap i j) = -ψ x) ∧
    ∫ x, ψ x ^ 2 = 1

noncomputable def kinetic {N : ℕ} (kind : Fin N → Kind) (ψ : (Fin N → Space) → ℝ) : ℝ :=
  ∫ x, ∑ i, ∑ k, fderiv ℝ ψ x (Pi.single i (EuclideanSpace.single k 1)) ^ 2 / (2 * mass (kind i))

/-- The Coulomb energy of the particles at `x`. -/
noncomputable def coulomb {N : ℕ} (kind : Fin N → Kind) (x : Fin N → Space) : ℝ :=
  ∑ i, ∑ j ∈ Finset.Iio i, charge (kind i) * charge (kind j) / ‖x i - x j‖

/-- With any number of particles of each kind, every state's energy per particle is at least `bound`. -/
def Claim (bound : ℝ) : Prop :=
  ∀ (N : ℕ) (kind : Fin N → Kind), ∀ ψ, IsState kind ψ →
    N * bound ≤ kinetic kind ψ + ∫ x, coulomb kind x * ψ x ^ 2
```

## Numerical facts

These assertions were checked in ball arithmetic. The proof assumes them, as the proposition `Facts` about exact real numbers, with their definitions in the namespace `Numerics`. A body of `...` stands for an array in the certificate.

```python
# A sum-of-squares certificate for matter made of two kinds of charged fermions. See solver/README.md.
# Every coefficient is a dyadic rational, so at this precision the polynomials are evaluated without rounding.
bits = 1280

bound = 0.1492185
heavy = real(1)
steps = 524288

def setting(i: Nat) -> Nat: ...
def width() -> Real: ...
def digit(n: Nat) -> Nat: ...
def length(n: Nat) -> Nat: ...
def shift(n: Nat) -> Nat: ...
def index3(i: Nat, j: Nat, k: Nat) -> Nat: ...
def index4(i: Nat, j: Nat, k: Nat, l: Nat) -> Nat: ...
def offset(p: Nat) -> Nat: ...
def degree(p: Nat) -> Nat: ...
def place(ch: Nat, e: Nat) -> Nat: ...
def spot(p: Nat) -> Nat: ...
def rank(f: Nat, L: Nat) -> Nat: ...
def vec(f: Nat, L: Nat, r: Nat, i: Nat) -> Nat: ...
def window(L: Nat, r: Nat) -> Nat: ...
def tri(t: Nat, v: Nat, L: Nat, n: Nat, i: Nat) -> Nat: ...
def single(t: Nat) -> Nat: ...
def orbital(t: Nat) -> Nat: ...
def order(t: Nat) -> Nat: ...
def parity(t: Nat) -> Nat: ...
def negative(t: Nat) -> Nat: ...

H = setting(0)
M = 2 * H
count = setting(1)
cubics = setting(2)
tails = setting(3)
slack = 1 / real(2) ** setting(4)

assert 1 <= H and H <= 7
assert all(degree(vec(f, L, r, i)) <= (M - L) // 2 for f in range(6) for L in range(M + 1) for r in range(rank(f, L)) for i in range(L + 1))
assert all(degree(window(L, r)) <= (M - L) // 2 for L in range(M + 1) for r in range(rank(3, L)))
assert all(degree(tri(t, v, L, n, i)) <= H - L - n for t in range(cubics) for v in range(6) for L in range(H + 1) for n in range(H + 1 - L) for i in range(L + 1))
assert all(degree(single(t)) <= H for t in range(cubics))
assert all(order(t) + parity(t) + 2 * degree(orbital(t)) <= M for t in range(tails))

# The coefficients, unpacked from digits in base 256.
@table(setting(5))
def start(n: Nat) -> Nat:
    return 0 if n == 0 else start(n - 1) + length(n - 1)

@table(setting(5))
def coef(n: Nat) -> Real:
    return (1 - real(2) * (shift(n) % 2)) * sum(digit(start(n) + k) * real(256) ** k for k in range(length(n))) / real(256) ** (shift(n) // 2)

# Legendre kernels and Gaussian moments.
@table(4 * M + 1)
def fac(n: Nat) -> Real:
    return factorial(n)

@table(M + 1, M + 1)
def lc(L: Nat, k: Nat) -> Real:
    return (-1) ** k * choose(L, k) * choose(2 * L - 2 * k, L)

def leg(L: Nat, d: Real, ab: Real) -> Real:
    return sum(lc(L, k) * d ** (L - 2 * k) * ab ** k for k in range(L // 2 + 1))

def rho(D: Nat, n: Nat) -> Real:
    return prod(real(D + 3 + 2 * h) for h in range(n))

def odds(n: Nat) -> Real:
    return prod(real(2 * h + 1) for h in range(n))

@table(M + 1, M + 1)
def rad(L: Nat, n: Nat) -> Real:
    return real(2) ** L * odds(L) * rho(2 * L, n)

def lam(L: Nat, i: Nat) -> Real:
    return real(i) - L // 2

def norm(s: Real, A: Real, a: Real, C: Real) -> Real:
    return A + s * (2 * a + s * C)

def zonal(L: Nat, i: Nat, j: Nat, A: Real, a: Real, B: Real, b: Real, e: Real, C: Real) -> Real:
    return leg(L, e + lam(L, j) * a + lam(L, i) * (b + lam(L, j) * C), norm(lam(L, i), A, a, C) * norm(lam(L, j), B, b, C))

# Polynomials in four variables.
def dense(o: Nat, d: Nat, x: Real, y: Real, z: Real, g: Real) -> Real:
    return sum(x ** i * sum(y ** j * sum(z ** k * sum(g ** l * coef(o + index4(i, j, k, l)) for l in range(d + 1 - i - j - k)) for k in range(d + 1 - i - j)) for j in range(d + 1 - i)) for i in range(d + 1))

def poly(p: Nat, x: Real, y: Real, z: Real, g: Real) -> Real:
    return dense(offset(p), degree(p), x, y, z, g)

def plain(p: Nat, x: Real) -> Real:
    return sum(x ** j * coef(spot(p) + j) for j in range(M + 1))

# 1. Each amplitude with three legs is given three times, expanded about each leg. The three are the same function.
def amp(t: Nat, v: Nat, w: Real, wa: Real, wc: Real, A: Real, a: Real, C: Real, g: Real) -> Real:
    return sum(w ** n * sum(leg(L, wa + lam(L, i) * wc, w * norm(lam(L, i), A, a, C)) * poly(tri(t, v, L, n, i), A, a, C, g) for i in range(L + 1)) for L in range(H + 1) for n in range(H + 1 - L))

def legs(t: Nat, v: Nat, w: Real, x: Real, y: Real, wx: Real, wy: Real, xy: Real, g: Real) -> Real:
    return amp(t, v, w, wx + wy, wx - wy, x + 2 * xy + y, x - y, x - 2 * xy + y, g)

def differ(t: Nat, s: Nat, w: Real, x: Real, y: Real, wx: Real, wy: Real, xy: Real, g: Real) -> Real:
    first = legs(t, s, w, x, y, wx, wy, xy, g)
    return abs(legs(t, 2 + s, y, x, w, xy, wy, wx, g) - first) + abs(legs(t, 4 + s, x, w, y, wx, -xy, -wy, g) - first)

assert all(differ(ts // 2, ts % 2, i, j, k, l, u, v, w) <= 0 for ts in range(2 * cubics) for i in range(H + 1) for j in range(H + 1 - i) for k in range(H + 1 - i - j) for l in range(H + 1 - i - j - k) for u in range(H + 1 - i - j - k - l) for v in range(H + 1 - i - j - k - l - u) for w in range(H + 1 - i - j - k - l - u - v))

# 2. In each channel and sector, the squares nearly add up to an explicit polynomial.
# The absolute sum of the coefficients of a polynomial in n variables is at most this times its maximum on the grid.
def lebesgue(n: Nat) -> Real:
    return prod(1 + 2 * (n + M) / (k + 1) for k in range(M))

def series(t: Nat, x: Real) -> Real:
    return sum(fac(order(t)) / fac(k) * x ** k for k in range(order(t) + 1))

def occupied(t: Nat, A: Real, a: Real, C: Real, g: Real) -> Real:
    return (1 if negative(t) == 0 else -1) * (g ** parity(t) * (poly(orbital(t), (A + 2 * a + C) / 4, 0, 0, g) * poly(orbital(t), (A - 2 * a + C) / 4, 0, 0, g)))

def mismatch(C: Nat, g: Nat) -> Real:
    R = M + 1 - C - g

    @table(count, H + 1, H + 1)
    def part(p: Nat, i: Nat, j: Nat) -> Real:
        return sum(real(C) ** k * sum(real(g) ** l * coef(offset(p) + index4(i, j, k, l)) for l in range(degree(p) + 1 - i - j - k)) for k in range(degree(p) + 1 - i - j))

    @table(R, R, count)
    def U(A: Nat, a: Nat, p: Nat) -> Real:
        return sum(real(A) ** i * sum(real(a) ** j * part(p, i, j) for j in range(degree(p) + 1 - i)) for i in range(degree(p) + 1))

    @table(R, R, cubics, 6, H + 1, H + 1, H + 1)
    def radial(B: Nat, b: Nat, t: Nat, v: Nat, L: Nat, n: Nat, j: Nat) -> Real:
        return sum(rad(L, n + k) * U(B, b, tri(t, v, L, k, j)) for k in range(H + 1 - L))

    @table(6, R, M + 1, M + 1, M + 1, M + 1)
    def inner(ch: Nat, e: Nat, i: Nat, j: Nat, k: Nat, l: Nat) -> Real:
        d = M - i - j - k - l
        return sum(real(e) ** u * sum(real(C) ** v * sum(real(g) ** w * (1 * coef(place(ch, index4(i, j, k, l)) + index3(u, v, w))) for w in range(d + 1 - u - v)) for v in range(d + 1 - u)) for u in range(d + 1))

    @table(R, M + 1)
    def power(x: Nat, i: Nat) -> Real:
        return real(x) ** i

    def point(A: Nat, a: Nat, B: Nat, b: Nat, e: Nat) -> Real:
        @table(M + 1, M + 1, M + 1)
        def K(L: Nat, i: Nat, j: Nat) -> Real:
            return zonal(L, i, j, A, a, B, b, e, C)

        @table(6)
        def sq(f: Nat) -> Real:
            return sum(real(g) ** (L % 2) * (rad(L, 0) * sum(U(A, a, vec(f, L, r, i)) * sum(K(L, i, j) * U(B, b, vec(f, L, r, j)) for j in range(L + 1)) for i in range(L + 1))) for L in range(M + 1) for r in range(rank(f, L)))

        def cub(u: Nat, v: Nat) -> Real:
            return sum(U(A, a, tri(t, u, L, n, i)) * sum(K(L, i, j) * radial(B, b, t, v, L, n, j) for j in range(L + 1)) for t in range(cubics) for L in range(H + 1) for n in range(H + 1 - L) for i in range(L + 1))

        def cross(v: Nat) -> Real:
            w = (real(A) - 2 * real(a) + C) / 4
            return sum(poly(single(t), (real(A) + 2 * real(a) + C) / 4, 0, 0, g) * sum(w ** n * sum(leg(L, (real(b) - e) / 2 + lam(L, i) * ((real(C) - a) / 2), w * norm(lam(L, i), B, b, C)) * U(B, b, tri(t, v, L, n, i)) for i in range(L + 1)) for L in range(H + 1) for n in range(H + 1 - L)) for t in range(cubics))

        def goal(ch: Nat) -> Real:
            return sum(power(A, i) * sum(power(a, j) * sum(power(B, k) * sum(power(b, l) * inner(ch, e, i, j, k, l) for l in range(M + 1 - i - j - k)) for k in range(M + 1 - i - j)) for j in range(M + 1 - i)) for i in range(M + 1))

        low = sum(series(t, (real(A) - C) / 8) * occupied(t, B, b, C, g) + series(t, (real(B) - C) / 8) * occupied(t, A, a, C, g) for t in range(tails))
        return (abs(goal(0) - (sq(0) + cub(4, 4) + 2 * cross(4) + 10 * slack))
                + abs(goal(1) - (sq(2) + sq(3) - sq(4) - low + 2 * (cub(0, 0) + cub(1, 1) - cub(0, 2))))
                + abs(goal(2) - (-(2 * sq(4)) - cub(2, 2)))
                + abs(goal(3) - (sq(1) + cub(5, 5) + 2 * cross(5) + 10 * slack))
                + abs(goal(4) - (sq(2) - sq(3) + low + 2 * (cub(0, 1) + cub(1, 0) - cub(1, 2))))
                + abs(goal(5) - (-sq(5) - cub(3, 3))))

    return sum(point(A, a, B, b, e) for A in range(R) for a in range(R - A) for B in range(R - A - a) for b in range(R - A - a - B) for e in range(R - A - a - B - b))

assert all(M < n // (M + 1) + n % (M + 1) or mismatch(n // (M + 1), n % (M + 1)) * (lebesgue(7) * real(2048) ** M) <= slack for n in range((M + 1) * (M + 1)))

# 3. The integral of those polynomials over all scales is exactly zero.
def leftover(xx: Nat, yy: Nat, zz: Nat) -> Real:
    R = M + 1 - xx - yy - zz
    g = 1 - (real(xx) + yy + zz) / 4

    def rest(ch: Nat, e: Real, C: Real, i: Nat, j: Nat, k: Nat, l: Nat) -> Real:
        d = M - i - j - k - l
        return sum(e ** u * sum(C ** v * sum(g ** w * (fac(i + j + k + l + u + v + w) * coef(place(ch, index4(i, j, k, l)) + index3(u, v, w))) for w in range(d + 1 - u - v)) for v in range(d + 1 - u)) for u in range(d + 1))

    @table(2, 3, M + 1, M + 1, M + 1, M + 1)
    def inner(s: Nat, ch: Nat, i: Nat, j: Nat, k: Nat, l: Nat) -> Real:
        return rest(3 * s + ch, real(zz) - yy, xx, i, j, k, l) if ch == 0 else rest(3 * s + ch, real(xx) - zz, yy, i, j, k, l) if ch == 1 else rest(3 * s + ch, real(xx) - yy, zz, i, j, k, l)

    def chan(s: Nat, ch: Nat, aa: Real, bb: Real, ab: Real, ac: Real, bc: Real) -> Real:
        @table(M + 1)
        def B(k: Nat) -> Real:
            return (aa + bb - 2 * ab) ** k

        @table(M + 1)
        def b(l: Nat) -> Real:
            return (ac - bc) ** l

        return sum((aa + bb + 2 * ab) ** i * sum((ac + bc) ** j * sum(B(k) * sum(b(l) * inner(s, ch, i, j, k, l) for l in range(M + 1 - i - j - k)) for k in range(M + 1 - i - j)) for j in range(M + 1 - i)) for i in range(M + 1))

    def three(s: Nat, xy: Real, xz: Real, yz: Real) -> Real:
        return chan(s, 0, zz, yy, yz, xz, xy) + chan(s, 1, xx, zz, xz, xy, yz) + chan(s, 2, xx, yy, xy, xz, yz)

    return sum(abs(three(s, u, v, w) + three(s, -u, -v, w) + three(s, -u, v, -w) + three(s, u, -v, -w)) for s in range(2) for u in range(R) for v in range(R - u) for w in range(R - u - v))

assert all(leftover(i, j, k) <= 0 for i in range(M + 1) for j in range(M + 1 - i) for k in range(M + 1 - i - j))

# 4. The terms with one or two bare windows, and the one-body terms.
def mixed(A: Real, a: Real, C: Real, g: Real) -> Real:
    return sum(g ** (L % 2) * (rad(L, 0) * (poly(window(L, r), C, 0, 0, g) * sum(leg(L, a + lam(L, i) * C, C * norm(lam(L, i), A, a, C)) * poly(vec(3, L, r, i), A, a, C, g) for i in range(L + 1)))) for L in range(M + 1) for r in range(rank(3, L)))

def bare(C: Real, g: Real) -> Real:
    return sum(g ** (L % 2) * (rad(L, 0) * (poly(window(L, r), C, 0, 0, g) ** 2 * leg(L, C, C * C))) for L in range(M + 1) for r in range(rank(3, L)))

def flat(z: Real, g: Real) -> Real:
    return bare(z, g) + 4 * sum(fac(order(t)) * (g ** parity(t) * poly(orbital(t), z, 0, 0, g) ** 2) for t in range(tails)) + 160 * slack * (1 + g + (g / 2048) ** M)

def diagonal(A: Real, a: Real, C: Real, g: Real) -> Real:
    @table(count)
    def U(p: Nat) -> Real:
        return poly(p, A, a, C, g)

    @table(M + 1, M + 1, M + 1)
    def K(L: Nat, i: Nat, j: Nat) -> Real:
        return zonal(L, i, j, A, a, A, a, A, C)

    def sq(f: Nat) -> Real:
        return sum(g ** (L % 2) * (rad(L, 0) * sum(U(vec(f, L, r, i)) * sum(K(L, i, j) * U(vec(f, L, r, j)) for j in range(L + 1)) for i in range(L + 1))) for L in range(M + 1) for r in range(rank(f, L)))

    def cub(u: Nat, v: Nat) -> Real:
        return sum(U(tri(t, u, L, n, i)) * sum(K(L, i, j) * sum(rad(L, n + k) * U(tri(t, v, L, k, j)) for k in range(H + 1 - L)) for j in range(L + 1)) for t in range(cubics) for L in range(H + 1) for n in range(H + 1 - L) for i in range(L + 1))

    return sq(2) + sq(3) + 3 * sq(4) + 2 * sq(5) + 2 * cub(0, 0) + 2 * cub(1, 1) - cub(0, 2)

def cost(x: Real, y: Real, z: Real, g: Real) -> Real:
    return (diagonal(x + 2 * y + z, x - z, x - 2 * y + z, g) + sum(poly(single(t), x, 0, 0, g) ** 2 for t in range(cubics))
            - 4 * sum(series(t, x / 2) * (g ** parity(t) * poly(orbital(t), z, 0, 0, g) ** 2) for t in range(tails)) - 160 * slack)

def inexact(x: Real, y: Real, z: Real, g: Real) -> Real:
    return (abs(dense(spot(0), M, x, y, z, g) - flat(z, g))
            + abs(dense(spot(1), M, x, y, z, g) - 2 * mixed(9 * x / 4 + 3 * y + z, 3 * x / 4 - y - z, x / 4 - y + z, g))
            + abs(dense(spot(2), M, x, y, z, g) - cost(x, y, z, g))
            + abs(dense(spot(3), M, x, y, z, g) - bare(x, g)))

assert all(inexact(i, j, k, l) <= 0 and abs(dense(spot(4), M, i, j, k, l) - (mixed(i, j, k, l) + sum(fac(order(t)) * occupied(t, i, j, k, l) for t in range(tails)))) * (lebesgue(4) * real(2048) ** M) <= slack for i in range(M + 1) for j in range(M + 1 - i) for k in range(M + 1 - i - j) for l in range(M + 1 - i - j - k))

def semi(p: Nat, x: Real, y: Real, z: Real, g: Real) -> Real:
    return sum(x ** i * sum(y ** j * sum(z ** k * sum(g ** l * (fac(i + j + k + l) * coef(spot(p) + index4(i, j, k, l))) for l in range(M + 1 - i - j - k)) for k in range(M + 1 - i - j)) for j in range(M + 1 - i)) for i in range(M + 1))

assert all(semi(4, i, j, k, 1 - (i + 3 * real(k)) / 8) + semi(4, i, -j, k, 1 - (i + 3 * real(k)) / 8) == 0 for i in range(M + 1) for j in range(M + 1 - i) for k in range(M + 1 - i - j))

def weight(mode: Nat, n: Nat) -> Real:
    return 1 if mode == 0 else -2 if n == 0 else odds(n - 1) / real(2) ** (n - 1)

def mom(j: Nat, k: Nat) -> Real:
    return odds(j // 2) * rho(j, k) if j % 2 == 0 else 0

def average(p: Nat, mode: Nat, x: Real, g: Real) -> Real:
    return sum(x ** i * sum(x ** (j // 2) * sum(mom(j, k) * sum(g ** l * (weight(mode, i + j // 2 + l) * coef(spot(p) + index4(i, j, k, l))) for l in range(M + 1 - i - j - k)) for k in range(M + 1 - i - j)) for j in range(M + 1 - i)) for i in range(M + 1))

strength = coef(spot(8))
assert 0 < strength and 0 < width()
assert average(0, 0, 0, 0) + average(1, 0, 0, 0) + average(2, 0, 0, 0) == 0
assert all(strength - (1 - real(f)) * semi(3, 2 * (1 - real(f)), 0, 0, f) == f * plain(5, f) and average(1, 1, f, 1 - 3 / 8 * f) == plain(6, f) and average(2, 1, f, 1 - 1 / 2 * f) == plain(7, f) for f in range(M + 2))

# 5. Two inequalities in one variable: what is left of Coulomb's kernel is nonnegative, and the one-body terms are
# at most the kinetic energy plus the bound.
@table(8, M + 1, M + 1)
def binomial(p: Nat, k: Nat, j: Nat) -> Real:
    return choose(j, k) * coef(spot(p) + j)

def upper(p: Nat, s: Real, lo: Real, hi: Real) -> Real:
    @table(M + 1)
    def power(j: Nat) -> Real:
        return lo ** j

    def taylor(k: Nat) -> Real:
        return s * sum(power(j - k) * binomial(p, k, j) for j in range(M + 1))

    return sum((hi - lo) ** (k + 1) * max(taylor(k + 1), 0) for k in range(M)) + taylor(0)

assert all(upper(5, -1, i / 16384, (i + 1) / 16384) <= 0 for i in range(16384))

constant = sqrt(width()) * (average(0, 1, 0, 1) + 2 * sum(coef(spot(5) + j) * (odds(j) / (real(2) ** j * fac(j))) for j in range(M + 1)))

def node(i: Nat) -> Real:
    return 16 * width() * (i / (steps + 1 - i)) ** 2

def piece(p: Nat, k: Real, lo: Real, hi: Real) -> Real:
    u = upper(p, 1, lo / (k * lo + width()), hi / (k * hi + width()))
    return max(sqrt(k * lo + width()) * u, sqrt(k * hi + width()) * u)

def beyond(p: Nat, k: Real, lo: Real) -> Real:
    return sqrt(k * lo + width()) * max(upper(p, 1, lo / (k * lo + width()), 1 / k), 0)

assert all(sqrt(2) * (constant + piece(6, 3 / 8, node(i), node(i + 1)) + piece(7, 1 / 2, node(i), node(i + 1))) <= 4 * strength * (node(i) / (2 * heavy) + bound) for i in range(steps))
assert 0 < node(steps) and sqrt(2) * (abs(constant) + beyond(6, 3 / 8, node(steps)) + beyond(7, 1 / 2, node(steps))) <= 4 * strength * (node(steps) / (2 * heavy))

# 6. The upper bound: the energy of a molecule of four particles, in a sum of correlated Gaussians.
def amplitude(k: Nat) -> Real: ...
def root(k: Nat, r: Nat, i: Nat) -> Real: ...

ceiling = 0.1289986

@table(setting(6), 4, 4)
def exponent(k: Nat, i: Nat, j: Nat) -> Real:
    return (1 / 1073741824 if i == j else 0) + sum(root(k, r, i) * root(k, r, j) for r in range(4))

def element(k: Nat, l: Nat) -> Real:
    @table(4, 4)
    def B(i: Nat, j: Nat) -> Real:
        return exponent(k, i, j) + exponent(l, i, j)

    @table(4, 4)
    def adjugate(i: Nat, j: Nat) -> Real:
        def m(a: Nat, b: Nat) -> Real:
            return B(a if a < j else a + 1, b if b < i else b + 1)
        return (-1) ** (j + i) * (m(0, 0) * m(1, 1) * m(2, 2) - m(0, 0) * m(1, 2) * m(2, 1) - m(0, 1) * m(1, 0) * m(2, 2) + m(0, 1) * m(1, 2) * m(2, 0) + m(0, 2) * m(1, 0) * m(2, 1) - m(0, 2) * m(1, 1) * m(2, 0))

    det = sum(B(0, j) * adjugate(j, 0) for j in range(4))
    moving = sum(exponent(k, i, a) * exponent(l, i, b) / (2 * (heavy if i < 2 else 1)) * (3 * adjugate(a, b)) for i in range(4) for a in range(4) for b in range(4))
    pairs = sum((1 if i // 2 == j // 2 else -1) * (sqrt(2 / pi) / sqrt((adjugate(i, i) + adjugate(j, j) - adjugate(i, j) - adjugate(j, i)) / det)) for i in range(4) for j in range(i))
    return (moving / det + pairs + 4 * ceiling) / sqrt(det) ** 3

assert sum(amplitude(k) * amplitude(l) * element(k, l) for k in range(setting(6)) for l in range(setting(6))) < 0
```

The certificate's arrays, by value or by size: width = 0.17500940994659495; amplitude: 512; root: 512 × 4 × 4; setting = [6, 10471, 10, 2, 32, 676646, 512]; digit: 18186609; length: 676646; shift: 676646; index3: 13 × 13 × 13; index4: 13 × 13 × 13 × 13; offset: 10471; degree: 10471; place: 6 × 1820; spot = [667494, 669314, 671134, 672954, 674774, 676594, 676607, 676620, 676633]; rank: 6 × 13; vec: 6 × 13 × 76 × 13; window: 13 × 76; tri: 10 × 6 × 7 × 7 × 7; single = [10459, 10460, 10461, 10462, 10463, 10464, 10465, 10466, 10467, 10468]; orbital = [10469, 10470]; order = [8, 8]; parity = [0, 0]; negative = [0, 0].

## Proof

Comments that start with `-->` or `/->` are Lean's own output: what is new in the first goal and its hypotheses before the next tactic, apart from very long entries. In them, … is a subterm that hasn't changed since that goal or hypothesis was last shown.

```lean
/-! # The energy per particle of two kinds of charged fermions

`H + μ N` is written as an integral over length scales of squares of operators with up to three legs.
The file solver/README.md outlines the argument. -/

/-! ## States in momentum space, and expectations of kernels -/
noncomputable section
namespace EP
open MeasureTheory Finset
open scoped RealInnerProductSpace

abbrev V := Space

section HasInt
variable {α β : Type*} [MeasurableSpace α] [MeasurableSpace β] {μ : Measure α} {ν : Measure β}

def HasInt (μ : Measure α) (f : α → ℝ) (v : ℝ) : Prop := Integrable f μ ∧ ∫ x, f x ∂μ = v

lemma HasInt.add {f g : α → ℝ} {a b} (h : HasInt μ f a) (k : HasInt μ g b) :
    HasInt μ (fun x => f x + g x) (a + b) := ⟨h.1.add k.1, by rw [integral_add h.1 k.1, h.2, k.2]⟩
lemma HasInt.mul {f : α → ℝ} {a} (h : HasInt μ f a) (c : ℝ) :
    HasInt μ (fun x => c * f x) (c * a) := ⟨h.1.const_mul c, by rw [integral_const_mul, h.2]⟩
lemma HasInt.zero : HasInt μ (fun _ => 0) 0 := ⟨integrable_zero _ _ _, by simp⟩
lemma HasInt.sum {ι : Type*} {s : Finset ι} {f : ι → α → ℝ} {a : ι → ℝ}
    (h : ∀ i ∈ s, HasInt μ (f i) (a i)) : HasInt μ (fun x => ∑ i ∈ s, f i x) (∑ i ∈ s, a i) := …  -- left out, as it's much like another proof
lemma HasInt.congr {f g : α → ℝ} {a b} (h : HasInt μ f a) (e : ∀ x, g x = f x) (k : b = a) :
    HasInt μ g b := by rwa [funext e, k]
lemma HasInt.nonneg {f : α → ℝ} {a} (h : HasInt μ f a) (e : ∀ x, 0 ≤ f x) : 0 ≤ a :=
  h.2 ▸ integral_nonneg e
lemma HasInt.unique {f : α → ℝ} {a b} (h : HasInt μ f a) (k : HasInt μ f b) : a = b :=
  h.2.symm.trans k.2
lemma HasInt.comp {f : α → ℝ} {a} (h : HasInt μ f a) {T : β → α} (hT : MeasurePreserving T ν μ)
    {g : β → ℝ} (e : ∀ x, g x = f (T x)) : HasInt ν g a := by
  rw [funext e]
  --> ⊢ HasInt ν (fun x => f (T x)) a
  refine ⟨hT.integrable_comp_of_integrable h.1, ?_⟩
  --> ⊢ ∫ (x : β), (fun x => f (T x)) x ∂ν = a
  rw [← h.2, ← hT.map_eq, integral_map hT.measurable.aemeasurable]
  --> ⊢ AEStronglyMeasurable f (Measure.map T ν)
  rw [hT.map_eq]; /-> ⊢ AEStronglyMeasurable f μ -/ exact h.1.1
lemma HasInt.right [SFinite μ] [SFinite ν] {f : α × β → ℝ} {a} (h : HasInt (μ.prod ν) f a) :
    HasInt ν (fun y => ∫ x, f (x, y) ∂μ) a :=
  ⟨h.1.integral_prod_right, by rw [← integral_prod_symm _ h.1, h.2]⟩
lemma HasInt.left [SFinite μ] [SFinite ν] {f : α × β → ℝ} {a} (h : HasInt (μ.prod ν) f a) :
    HasInt μ (fun x => ∫ y, f (x, y) ∂ν) a :=
  ⟨h.1.integral_prod_left, by rw [← integral_prod _ h.1, h.2]⟩
lemma hasInt {f : α → ℝ} (h : Integrable f μ) : HasInt μ f (∫ x, f x ∂μ) := ⟨h, rfl⟩

/-- Pauli's principle. -/
lemma pauli {ι : Type*} [DecidableEq ι] (s : Finset ι) (χ : α → ℝ) (T : ι → α → α) (a : ℝ) (b : ι → ℝ)
    (hT : ∀ i, MeasurePreserving (T i) μ μ) (inv : ∀ i x, T i (T i x) = x)
    (anti : ∀ i ∈ s, ∀ k ∈ s, i ≠ k → ∀ x, χ (T k (T i x)) = -χ (T k x))
    (ha : HasInt μ (fun x => χ x * χ x) a) (hb : ∀ i ∈ s, HasInt μ (fun x => χ x * χ (T i x)) (b i)) :
    ∑ i ∈ s, b i ≤ a := by
  have h : ∀ i ∈ s, ∀ k ∈ s, HasInt μ (fun x => χ (T i x) * χ (T k x)) ((if i = k then a + b k else 0) - b k) := by
    intro i hi k hk
    --> i : ι;  hi : i ∈ s;  k : ι;  hk : k ∈ s
    by_cases e : i = k
    --> e : i = k
    · subst e; /-> hk : i ∈ s  ⊢ HasInt μ (fun x => χ (T i x) * χ (T i x)) ((if i = i then a + b i else 0) - b i) -/ simpa using ha.comp (hT i) fun _ => rfl
    --> e : ¬i = k
    · refine (((hb k hk).mul (-1)).comp (hT i) fun _ => rfl).congr (fun x => ?_) (by simp [e])
      --> x : α  ⊢ χ (T i x) * χ (T k x) = -1 * (χ (T i x) * χ (T k (T i x)))
      rw [anti i hi k hk e]; /-> ⊢ χ (T i x) * χ (T k x) = -1 * (χ (T i x) * -χ (T k x)) -/ ring
  have := ((ha.add ((HasInt.sum hb).mul (-2))).add (HasInt.sum fun i hi => HasInt.sum (h i hi))).nonneg fun x => by
    --> x : α  ⊢ 0 ≤ χ x * χ x + -2 * ∑ i ∈ s, χ x * χ (T i x) + ∑ i ∈ s, ∑ i_1 ∈ s, χ (T i x) * χ (T i_1 x)
    rw [← sum_mul_sum, ← mul_sum]; /-> ⊢ 0 ≤ χ x * χ x + -2 * (χ x * ∑ i ∈ s, χ (T i x)) + (∑ i ∈ s, χ (T i x)) * ∑ j ∈ s, χ (T j x) -/ nlinarith [sq_nonneg (χ x - ∑ i ∈ s, χ (T i x))]
  --> this : 0 ≤ a + -2 * ∑ i ∈ s, b i + ∑ i ∈ s, ∑ i_1 ∈ s, ((if i = i_1 then a + b i_1 else 0) - b i_1)
  simp [sum_add_distrib] at this
  --> this : 0 ≤ a + -(2 * ∑ i ∈ s, b i) + (↑(#s) * a + ∑ i ∈ s, b i - ↑(#s) * ∑ i ∈ s, b i)
  have n : (0 : ℝ) ≤ s.card := by positivity
  nlinarith
end HasInt

section BM
variable {α β : Type*} [MeasurableSpace α] [MeasurableSpace β]
/-- Bounded and measurable. -/
def BM (f : α → ℝ) : Prop := Measurable f ∧ ∃ C, ∀ x, |f x| ≤ C
lemma BM.const (c : ℝ) : BM fun _ : α => c := ⟨measurable_const, |c|, fun _ => le_rfl⟩
lemma BM.add {f g : α → ℝ} : BM f → BM g → BM fun x => f x + g x := …  -- left out, as it's much like another proof
lemma abs_mul_le' {a b C D : ℝ} (h : |a| ≤ C) (k : |b| ≤ D) : |a * b| ≤ C * D := by
  rw [abs_mul]; exact mul_le_mul h k (abs_nonneg _) ((abs_nonneg _).trans h)
lemma BM.mul {f g : α → ℝ} : BM f → BM g → BM fun x => f x * g x
  | ⟨a, C, h⟩, ⟨b, D, k⟩ => ⟨a.mul b, C * D, fun x => abs_mul_le' (h x) (k x)⟩
lemma BM.comp {f : α → ℝ} (h : BM f) (g : β → α) (m : Measurable g := by fun_prop) : BM fun x => f (g x) :=
  ⟨h.1.comp m, h.2.imp fun _ k _ => k _⟩
lemma BM.int {f g : α → ℝ} {μ : Measure α} (h : BM f) (k : Integrable g μ) : Integrable (fun x => f x * g x) μ := by
  obtain ⟨a, C, h⟩ := h
  exact k.bdd_mul a.aestronglyMeasurable (ae_of_all _ h)
end BM

structure St where
  N : ℕ
  kind : Fin N → Kind
  φ : (Fin N → V) → ℝ
  cont : Continuous φ
  decay : ∀ k : ℕ, ∃ C, ∀ p, (1 + ‖p‖) ^ k * |φ p| ≤ C
  anti : ∀ i j, i ≠ j → kind i = kind j → ∀ p, φ (p ∘ Equiv.swap i j) = -φ p

abbrev K3 := V → V → V → ℝ
def sg {N : ℕ} (i : Fin N) (q : V) : Fin N → V := Pi.single i q
section
variable {N : ℕ} (i : Fin N) (q r : V)
@[fun_prop] lemma sg_cont : Continuous (sg i) := continuous_single (A := fun _ => V) i
@[simp] lemma sg_add : sg i (q + r) = sg i q + sg i r := Pi.single_add (f := fun _ => V) ..
@[simp] lemma sg_sub : sg i (q - r) = sg i q - sg i r := Pi.single_sub (f := fun _ => V) ..
@[simp] lemma sg_neg : sg i (-q) = -sg i q := Pi.single_neg (f := fun _ => V) ..
@[simp] lemma sg_zero : sg i 0 = 0 := Pi.single_zero _
@[simp] lemma sg_apply (j) : sg i q j = if j = i then q else 0 := Pi.single_apply ..
end

lemma int_decay {E : Type*} [NormedAddCommGroup E] [NormedSpace ℝ E] [FiniteDimensional ℝ E] [MeasureSpace E]
    [BorelSpace E] [(volume : Measure E).IsAddHaarMeasure] :
    ∃ k : ℕ, Integrable fun x : E => ((1 + ‖x‖) ^ k)⁻¹ := by
  refine ⟨Module.finrank ℝ E + 1, ?_⟩
  refine (integrable_one_add_norm (E := E) (μ := volume) (r := (Module.finrank ℝ E + 1 : ℕ)) (by simp)).congr (ae_of_all _ fun x => ?_)
  simp only; rw [Real.rpow_neg (by positivity), Real.rpow_natCast]

namespace St
variable (S : St)
abbrev Ω := Fin S.N → V
@[fun_prop] lemma cont' : Continuous S.φ := S.cont
def rel (i j : Fin S.N) : Bool := (S.kind i).positive != (S.kind j).positive
lemma rel_comm (i j) : S.rel i j = S.rel j i := by unfold rel; /-> ⊢ ((S.kind i).positive != (S.kind j).positive) = ((S.kind j).positive != (S.kind i).positive) -/ exact bne_comm
@[simp] lemma rel_self (i) : S.rel i i = false := by simp [rel]
def D (i j : Fin S.N) (z : V × S.Ω) : ℝ := S.φ (z.2 + sg i z.1 - sg j z.1) * S.φ z.2
def E2 (i j : Fin S.N) (W : K3) : ℝ := ∫ z : V × S.Ω, W (z.2 i) (z.2 j) z.1 * S.D i j z
def E1 (i : Fin S.N) (τ : V → ℝ) : ℝ := ∫ p : S.Ω, τ (p i) * S.φ p ^ 2
def En (W : Bool → K3) (τ : V → ℝ) : ℝ := ∑ i, ∑ j, if i = j then S.E1 i τ else S.E2 i j (W (S.rel i j))

lemma bm : BM S.φ := ⟨S.cont.measurable, by simpa using S.decay 0⟩
lemma int : Integrable S.φ := by
  obtain ⟨k, h⟩ := int_decay (E := S.Ω)
  --> k : ℕ;  h : Integrable (fun x => ((1 + ‖x‖) ^ k)⁻¹) volume
  obtain ⟨C, hC⟩ := S.decay k
  --> C : ℝ;  hC : ∀ (p : Fin S.N → V), (1 + ‖p‖) ^ k * |S.φ p| ≤ C
  refine (h.mul_const C).mono' S.cont.aestronglyMeasurable (ae_of_all _ fun p => ?_)
  --> p : S.Ω  ⊢ ‖S.φ p‖ ≤ ((1 + ‖p‖) ^ k)⁻¹ * C
  exact (le_inv_mul_iff₀ (by positivity)).2 (hC p)
lemma int_sq : Integrable fun p => S.φ p ^ 2 := by simpa [sq] using S.bm.int S.int
lemma int_kin (i) : Integrable fun p : S.Ω => ‖p i‖ ^ 2 * S.φ p ^ 2 := by
  obtain ⟨C, hC⟩ := S.decay 2
  --> C : ℝ;  hC : ∀ (p : Fin S.N → V), (1 + ‖p‖) ^ 2 * |S.φ p| ≤ C
  have : BM fun p : S.Ω => ‖p i‖ ^ 2 * S.φ p := ⟨by fun_prop, C, fun p => le_trans (by
    --> p : S.Ω  ⊢ |(fun p => ‖p i‖ ^ 2 * S.φ p) p| ≤ (1 + ‖p‖) ^ 2 * |S.φ p|
    rw [abs_mul, abs_of_nonneg (by positivity)]; gcongr; linarith [norm_le_pi_norm p i]) (hC p)⟩
  simpa [sq, mul_assoc] using this.int S.int
lemma intD {i j} (h : i ≠ j) : Integrable (S.D i j) := by
  obtain ⟨k, hk⟩ := int_decay (E := V)
  --> k : ℕ;  hk : Integrable (fun x => ((1 + ‖x‖) ^ k)⁻¹) volume
  obtain ⟨l, hl⟩ := int_decay (E := S.Ω)
  --> l : ℕ;  hl : Integrable (fun x => ((1 + ‖x‖) ^ l)⁻¹) volume
  obtain ⟨C, hC⟩ := S.decay k
  --> C : ℝ;  hC : ∀ (p : Fin S.N → V), (1 + ‖p‖) ^ k * |S.φ p| ≤ C
  obtain ⟨B, hB⟩ := S.decay (k + l)
  --> B : ℝ;  hB : ∀ (p : Fin S.N → V), (1 + ‖p‖) ^ (k + l) * |S.φ p| ≤ B
  refine ((hk.mul_prod hl).mul_const (C * B)).mono' (by unfold D; exact Continuous.aestronglyMeasurable (by fun_prop)) (ae_of_all _ fun ⟨q, p⟩ => ?_)
  --> x✝ : V × S.Ω;  q : V;  p : S.Ω
  --> ⊢ ‖S.D i j (q, p)‖ ≤ ((1 + ‖(q, p).1‖) ^ k)⁻¹ * ((1 + ‖(q, p).2‖) ^ l)⁻¹ * (C * B)
  simp only [D, ← mul_inv, Real.norm_eq_abs, abs_mul]
  --> ⊢ |S.φ (p + sg i q - sg j q)| * |S.φ p| ≤ ((1 + ‖q‖) ^ k * (1 + ‖p‖) ^ l)⁻¹ * (C * B)
  rw [le_inv_mul_iff₀ (by positivity)]
  --> ⊢ (1 + ‖q‖) ^ k * (1 + ‖p‖) ^ l * (|S.φ (p + sg i q - sg j q)| * |S.φ p|) ≤ C * B
  set p' := p + sg i q - sg j q with hp
  --> ⊢ (1 + ‖q‖) ^ k * (1 + ‖p‖) ^ l * (|S.φ p'| * |S.φ p|) ≤ C * B
  have e : q = (p' - p) i := by simp [hp, h]
  have : 1 + ‖q‖ ≤ (1 + ‖p'‖) * (1 + ‖p‖) := by
    rw [e]; /-> ⊢ 1 + ‖(p' - p) i‖ ≤ (1 + ‖p'‖) * (1 + ‖p‖) -/ nlinarith [norm_le_pi_norm (p' - p) i, norm_sub_le p' p, norm_nonneg p, norm_nonneg p']
  calc _ ≤ ((1 + ‖p'‖) * (1 + ‖p‖)) ^ k * (1 + ‖p‖) ^ l * (|S.φ p'| * |S.φ p|) := by gcongr
    _ = ((1 + ‖p'‖) ^ k * |S.φ p'|) * ((1 + ‖p‖) ^ (k + l) * |S.φ p|) := by rw [mul_pow, pow_add]; /-> ⊢ (1 + ‖p'‖) ^ k * (1 + ‖p‖) ^ k * (1 + ‖p‖) ^ l * (|S.φ p'| * |S.φ p|) = (1 + ‖p'‖) ^ k * |S.φ p'| * ((1 + ‖p‖) ^ k * (1 + ‖p‖) ^ l * |S.φ p|) -/ ring
    _ ≤ _ := mul_le_mul (hC _) (hB _) (by positivity) (le_trans (by positivity) (hC 0))
end St

def BK (W : K3) : Prop := BM fun x : V × V × V => W x.1 x.2.1 x.2.2
lemma St.has2 (S : St) {i j} (h : i ≠ j) {W : K3} (b : BK W) :
    HasInt volume (fun z : V × S.Ω => W (z.2 i) (z.2 j) z.1 * S.D i j z) (S.E2 i j W) :=
  hasInt ((BM.comp b fun z : V × S.Ω => (z.2 i, z.2 j, z.1)).int (S.intD h))
lemma St.has1 (S : St) (i) {τ : V → ℝ} (b : BM τ) :
    HasInt volume (fun p : S.Ω => τ (p i) * S.φ p ^ 2) (S.E1 i τ) :=
  hasInt ((b.comp fun p : S.Ω => p i).int S.int_sq)

/-- The operator with two-body kernel `W` and one-body symbol `τ` has expectations at least `v`. -/
structure Low (W : Bool → K3) (τ : V → ℝ) (v : St → ℝ) : Prop where
  two : ∀ b, BK (W b)
  one : BM τ
  le : ∀ S : St, v S ≤ S.En W τ
abbrev Pos (W : Bool → K3) (τ : V → ℝ) : Prop := Low W τ fun _ => 0

variable {W W' : Bool → K3} {τ τ' : V → ℝ} {v v' : St → ℝ}
lemma Low.add (h : Low W τ v) (k : Low W' τ' v') :
    Low (fun b x y q => W b x y q + W' b x y q) (fun p => τ p + τ' p) (fun S => v S + v' S) := by
  refine ⟨fun b => BM.add (h.two b) (k.two b), h.one.add k.one, fun S => (add_le_add (h.le S) (k.le S)).trans_eq ?_⟩
  --> S : St  ⊢ S.En W τ + S.En W' τ' = S.En (fun b x y q => W b x y q + W' b x y q) fun p => τ p + τ' p
  simp only [St.En, ← sum_add_distrib]
  --> ⊢ ∑ x, ∑ x_1, ((if x = x_1 then S.E1 x τ else S.E2 x x_1 (W (S.rel x x_1))) + if x = x_1 then S.E1 x τ' else S.E2 x x_1 (W' (S.rel x x_1))) = ∑ x, ∑ x_1, if x = x_1 then S.E1 x fun p => τ p + τ' p else S.E2 x x_1 fun x_2 y q => W (S.rel x x_1) x_2 y q + W' (S.rel x x_1) x_2 y q
  refine sum_congr rfl fun i _ => sum_congr rfl fun j _ => ?_
  --> i : Fin S.N;  x✝¹ : i ∈ univ;  j : Fin S.N;  x✝ : j ∈ univ
  --> ⊢ ((if i = j then S.E1 i τ else S.E2 i j (W (S.rel i j))) + if i = j then S.E1 i τ' else S.E2 i j (W' (S.rel i j))) = if i = j then S.E1 i fun p => τ p + τ' p else S.E2 i j fun x y q => W (S.rel i j) x y q + W' (S.rel i j) x y q
  split_ifs with e
  --> e : i = j  ⊢ S.E1 i τ + S.E1 i τ' = S.E1 i fun p => τ p + τ' p
  · rw [← ((S.has1 i h.one).add (S.has1 i k.one)).2]; /-> ⊢ ∫ (x : S.Ω), (fun x => τ (x i) * S.φ x ^ 2 + τ' (x i) * S.φ x ^ 2) x = S.E1 i fun p => τ p + τ' p -/ simp [St.E1, add_mul]
  --> e : ¬i = j  ⊢ S.E2 i j (W (S.rel i j)) + S.E2 i j (W' (S.rel i j)) = …
  · rw [← ((S.has2 e (h.two _)).add (S.has2 e (k.two _))).2]; /-> ⊢ ∫ (x : V × S.Ω), (fun x => W (S.rel i j) (x.2 i) (x.2 j) x.1 * S.D i j x + W' (S.rel i j) (x.2 i) (x.2 j) x.1 * S.D i j x) x = … -/ simp [St.E2, add_mul]
lemma St.En_mul (S : St) (c : ℝ) : S.En (fun b x y q => c * W b x y q) (fun p => c * τ p) = c * S.En W τ := by
  simp [St.En, St.E1, St.E2, mul_sum, mul_assoc, integral_const_mul]
lemma Low.of (c : ℝ) (h : ∀ b, BK (W b)) (k : BM τ) :
    Low (fun b x y q => c * W b x y q) (fun p => c * τ p) fun S => c * S.En W τ :=
  ⟨fun b => (BM.const c).mul (h b), (BM.const c).mul k, fun S => (S.En_mul c).ge⟩
lemma Low.congr (h : Low W τ v) (a : ∀ b x y q, W' b x y q = W b x y q) (c : ∀ p, τ' p = τ p) : Low W' τ' v := by
  rwa [show W' = W by ext; apply a, funext c]
lemma Low.pos (h : Low W τ v) (k : ∀ S, 0 ≤ v S) : Pos W τ := ⟨h.two, h.one, fun S => (k S).trans (h.le S)⟩
lemma Low.plus (h : Pos W τ) (k : Pos W' τ') :
    Pos (fun b x y q => W b x y q + W' b x y q) (fun p => τ p + τ' p) := (h.add k).pos (by simp)
lemma Low.mul (h : Pos W τ) (c : ℝ) (hc : 0 ≤ c) : Pos (fun b x y q => c * W b x y q) (fun p => c * τ p) :=
  (Low.of c h.two h.one).pos fun S => mul_nonneg hc (h.le S)
lemma pos_one (b : BM τ) (h : ∀ p, 0 ≤ τ p) : Pos (fun _ _ _ _ => 0) τ := by
  refine ⟨fun _ => BM.const 0, b, fun S => sum_nonneg fun i _ => sum_nonneg fun j _ => ?_⟩
  --> S : St;  i : Fin S.N;  x✝¹ : i ∈ univ;  j : Fin S.N;  x✝ : j ∈ univ
  --> ⊢ 0 ≤ if i = j then S.E1 i τ else S.E2 i j ((fun x x_1 x_2 x_3 => 0) (S.rel i j))
  split_ifs
  --> h✝ : i = j  ⊢ 0 ≤ S.E1 i τ
  · exact integral_nonneg fun p => mul_nonneg (h _) (sq_nonneg _)
  --> h✝ : ¬i = j  ⊢ 0 ≤ S.E2 i j ((fun x x_1 x_2 x_3 => 0) (S.rel i j))
  · simp [St.E2]
lemma Low.mono (h : Pos W τ) (b : BM τ') (k : ∀ p, τ p ≤ τ' p) : Pos W τ' :=
  (h.plus (pos_one (b.add ((BM.const (-1)).mul h.one)) fun p => by linarith [k p])).congr (by simp) (by simp)
lemma pos_sum {ι : Type*} {s : Finset ι} {W : ι → Bool → K3} {τ : ι → V → ℝ} (h : ∀ i ∈ s, Pos (W i) (τ i)) :
    Pos (fun b x y q => ∑ i ∈ s, W i b x y q) (fun p => ∑ i ∈ s, τ i p) := by
  classical
  induction s using Finset.induction with
  --> h : ∀ i ∈ ∅, Pos (W i) (τ i)  ⊢ Pos (fun b x y q => ∑ i ∈ ∅, W i b x y q) fun p => ∑ i ∈ ∅, τ i p
  | empty => simpa using pos_one (BM.const 0) fun _ => le_rfl
  | insert a s ha ih =>
    --> a : ι;  ha : a ∉ s
    --> ih : (∀ i ∈ s, Pos (W i) (τ i)) → Pos (fun b x y q => ∑ i ∈ s, W i b x y q) fun p => ∑ i ∈ s, τ i p
    --> h : ∀ i ∈ insert a s, Pos (W i) (τ i)
    --> ⊢ Pos (fun b x y q => ∑ i ∈ insert a s, W i b x y q) fun p => ∑ i ∈ insert a s, τ i p
    simp only [sum_insert ha]
    --> ⊢ Pos (fun b x y q => W a b x y q + ∑ i ∈ s, W i b x y q) fun p => τ a p + ∑ i ∈ s, τ i p
    exact (h a (by simp)).plus (ih fun i hi => h i (by simp [hi]))

lemma Low.exch (h : Pos W τ) : Pos (fun b x y q => W b y x (-q)) τ := by
  refine ⟨fun b => BM.comp (h.two b) fun x : V × V × V => (x.2.1, x.1, -x.2.2), h.one, fun S => (h.le S).trans_eq ?_⟩
  --> S : St  ⊢ S.En W τ = S.En (fun b x y q => W b y x (-q)) τ
  unfold St.En; rw [sum_comm]
  --> ⊢ (∑ y, ∑ x, if x = y then S.E1 x τ else S.E2 x y (W (S.rel x y))) = ∑ i, ∑ j, if i = j then S.E1 i τ else S.E2 i j ((fun b x y q => W b y x (-q)) (S.rel i j))
  refine sum_congr rfl fun i _ => sum_congr rfl fun j _ => ?_
  --> i : Fin S.N;  x✝¹ : i ∈ univ;  j : Fin S.N;  x✝ : j ∈ univ
  --> ⊢ (if j = i then S.E1 j τ else S.E2 j i (W (S.rel j i))) = …
  by_cases e : i = j
  --> e : i = j
  · simp [e]
  --> e : ¬i = j
  rw [if_neg e, if_neg (Ne.symm e), S.rel_comm]
  --> ⊢ S.E2 j i (W (S.rel i j)) = S.E2 i j ((fun b x y q => W b y x (-q)) (S.rel i j))
  refine ((S.has2 (Ne.symm e) (h.two _)).comp ((Measure.measurePreserving_neg volume).prod (.id volume)) fun z => ?_).2.symm
  --> z : V × S.Ω
  --> ⊢ (fun b x y q => W b y x (-q)) (S.rel i j) (z.2 i) (z.2 j) z.1 * S.D i j z = W (S.rel i j) ((Prod.map Neg.neg id z).2 j) ((Prod.map Neg.neg id z).2 i) (Prod.map Neg.neg id z).1 * S.D j i (Prod.map Neg.neg id z)
  simp [St.D]; abel_nf; /-> ⊢ (True ∨ S.φ z.2 = 0) ∨ W (S.rel i j) (z.2 j) (z.2 i) (-1 • z.1) = 0 -/ simp

lemma Low.scale (h : Pos W τ) {s : ℝ} (hs : 0 < s) :
    Pos (fun b x y q => W b (s • x) (s • y) (s • q)) (fun p => (s ^ 3)⁻¹ * τ (s • p)) := by
  refine ⟨fun b => BM.comp (h.two b) fun x : V × V × V => s • x, (BM.const _).mul (h.one.comp fun p : V => s • p), fun S => ?_⟩
  --> S : St  ⊢ 0 ≤ S.En (fun b x y q => W b (s • x) (s • y) (s • q)) fun p => (s ^ 3)⁻¹ * τ (s • p)
  have := h.le ⟨S.N, S.kind, fun p => S.φ (s⁻¹ • p), by fun_prop, fun k => by
    --> k : ℕ  ⊢ ∃ C, ∀ (p : Fin S.N → V), (1 + ‖p‖) ^ k * |S.φ (s⁻¹ • p)| ≤ C
    obtain ⟨C, hC⟩ := S.decay k
    --> C : ℝ;  hC : ∀ (p : Fin S.N → V), (1 + ‖p‖) ^ k * |S.φ p| ≤ C
    refine ⟨(1 + s) ^ k * C, fun p => le_trans ?_ (mul_le_mul_of_nonneg_left (hC (s⁻¹ • p)) (by positivity))⟩
    --> p : Fin S.N → V
    --> ⊢ (1 + ‖p‖) ^ k * |S.φ (s⁻¹ • p)| ≤ (1 + s) ^ k * ((1 + ‖s⁻¹ • p‖) ^ k * |S.φ (s⁻¹ • p)|)
    rw [← mul_assoc, ← mul_pow]; gcongr
    --> ⊢ 1 + ‖p‖ ≤ (1 + s) * (1 + ‖s⁻¹ • p‖)
    have : ‖p‖ = s * ‖s⁻¹ • p‖ := by rw [norm_smul]; /-> ⊢ ‖p‖ = s * (‖s⁻¹‖ * ‖p‖) -/ simp [abs_of_pos hs, hs.ne']
    nlinarith [norm_nonneg (s⁻¹ • p)], fun i j a b p => S.anti i j a b (s⁻¹ • p)⟩
  --> this : 0 ≤ { N := S.N, kind := S.kind, φ := fun p => S.φ (s⁻¹ • p), cont := ⋯, decay := ⋯, anti := ⋯ }.En W τ
  refine (mul_nonneg (by positivity : 0 ≤ (s ^ Module.finrank ℝ S.Ω)⁻¹ * (s ^ 3)⁻¹) this).trans_eq ?_
  --> ⊢ (s ^ Module.finrank ℝ S.Ω)⁻¹ * (s ^ 3)⁻¹ * { N := S.N, kind := S.kind, φ := fun p => S.φ (s⁻¹ • p), cont := ⋯, decay := ⋯, anti := ⋯ }.En W τ = …
  simp only [St.En, mul_sum]
  --> ⊢ (∑ x, ∑ i, … * if x = i then ….E1 x τ else { N := S.N, kind := S.kind, φ := fun p => S.φ (s⁻¹ • p), cont := ⋯, decay := ⋯, anti := ⋯ }.E2 x i (W ({ N := S.N, kind := S.kind, φ := fun p => S.φ (s⁻¹ • p), cont := ⋯, decay := ⋯, anti := ⋯ }.rel x i))) = ∑ x, ∑ x_1, if x = x_1 then S.E1 x fun p => (s ^ 3)⁻¹ * τ (s • p) else S.E2 x x_1 fun x_2 y q => W (S.rel x x_1) (s • x_2) (s • y) (s • q)
  refine sum_congr rfl fun i _ => sum_congr rfl fun j _ => ?_
  --> i : Fin S.N;  x✝¹ : i ∈ univ;  j : Fin S.N;  x✝ : j ∈ univ
  --> ⊢ (… * if i = j then … i τ else … i j (W (… i j))) = if i = j then S.E1 i fun p => (s ^ 3)⁻¹ * τ (s • p) else S.E2 i j fun x y q => W (S.rel i j) (s • x) (s • y) (s • q)
  split_ifs
  --> h✝ : i = j
  --> ⊢ (s ^ Module.finrank ℝ S.Ω)⁻¹ * (s ^ 3)⁻¹ * { N := S.N, kind := S.kind, φ := fun p => S.φ (s⁻¹ • p), cont := ⋯, decay := ⋯, anti := ⋯ }.E1 i τ = S.E1 i fun p => (s ^ 3)⁻¹ * τ (s • p)
  · have := Measure.integral_comp_smul_of_nonneg volume (fun p : S.Ω => τ (p i) * S.φ (s⁻¹ • p) ^ 2) s (hR := hs.le)
    --> this : ∫ (x : S.Ω), τ ((s • x) i) * S.φ (s⁻¹ • s • x) ^ 2 = (s ^ Module.finrank ℝ S.Ω)⁻¹ • ∫ (x : S.Ω), τ (x i) * S.φ (s⁻¹ • x) ^ 2
    simp only [inv_smul_smul₀ hs.ne', Pi.smul_apply] at this
    --> this : ∫ (x : S.Ω), τ (s • x i) * S.φ x ^ 2 = (s ^ Module.finrank ℝ S.Ω)⁻¹ • ∫ (x : S.Ω), τ (x i) * S.φ (s⁻¹ • x) ^ 2
    simp only [St.E1, mul_assoc, integral_const_mul, this, smul_eq_mul]; /-> ⊢ (s ^ Module.finrank ℝ S.Ω)⁻¹ * ((s ^ 3)⁻¹ * ∫ (p : ….Ω), τ (p i) * S.φ (s⁻¹ • p) ^ 2) = (s ^ 3)⁻¹ * ((s ^ Module.finrank ℝ S.Ω)⁻¹ * ∫ (x : S.Ω), τ (x i) * S.φ (s⁻¹ • x) ^ 2) -/ ring
  --> h✝ : ¬i = j
  --> ⊢ (s ^ Module.finrank ℝ S.Ω)⁻¹ * (s ^ 3)⁻¹ * { N := S.N, kind := S.kind, φ := fun p => S.φ (s⁻¹ • p), cont := ⋯, decay := ⋯, anti := ⋯ }.E2 i j (W ({ N := S.N, kind := S.kind, φ := fun p => S.φ (s⁻¹ • p), cont := ⋯, decay := ⋯, anti := ⋯ }.rel i j)) = S.E2 i j fun x y q => W (S.rel i j) (s • x) (s • y) (s • q)
  · have := Measure.prod.instIsAddHaarMeasure (volume : Measure V) (volume : Measure S.Ω)
    --> this : (volume.prod volume).IsAddHaarMeasure
    have := Measure.integral_comp_smul_of_nonneg ((volume : Measure V).prod (volume : Measure S.Ω)) (fun z => W (S.rel i j) (z.2 i) (z.2 j) z.1 *
      (S.φ (s⁻¹ • (z.2 + sg i z.1 - sg j z.1)) * S.φ (s⁻¹ • z.2))) s (hR := hs.le)
    --> this : ∫ (x : V × S.Ω), W (S.rel i j) ((s • x).2 i) ((s • x).2 j) (s • x).1 * (S.φ (s⁻¹ • ((s • x).2 + sg i (s • x).1 - sg j (s • x).1)) * S.φ (s⁻¹ • (s • x).2)) ∂volume.prod volume = (s ^ Module.finrank ℝ (V × S.Ω))⁻¹ • ∫ (x : V × S.Ω), W (S.rel i j) (x.2 i) (x.2 j) x.1 * (S.φ (s⁻¹ • (x.2 + sg i x.1 - sg j x.1)) * S.φ (s⁻¹ • x.2)) ∂volume.prod volume
    have e (i : Fin S.N) (q : V) : sg i (s • q) = s • sg i q := by ext1 j; simp
    simp only [Prod.smul_fst, Prod.smul_snd, e, ← smul_add, ← smul_sub, inv_smul_smul₀ hs.ne', Pi.smul_apply] at this
    --> this : ∫ (x : V × S.Ω), W (S.rel i j) (s • x.2 i) (s • x.2 j) (s • x.1) * (S.φ (x.2 + sg i x.1 - sg j x.1) * S.φ x.2) ∂volume.prod volume = …
    refine Eq.trans ?_ this.symm
    --> ⊢ … = (s ^ Module.finrank ℝ (V × S.Ω))⁻¹ • ∫ (x : V × S.Ω), W (S.rel i j) (x.2 i) (x.2 j) x.1 * (S.φ (s⁻¹ • (x.2 + sg i x.1 - sg j x.1)) * S.φ (s⁻¹ • x.2)) ∂volume.prod volume
    rw [Module.finrank_prod, finrank_euclideanSpace_fin, pow_add, mul_inv, mul_comm (s ^ 3)⁻¹]; /-> ⊢ … = ((s ^ Module.finrank ℝ S.Ω)⁻¹ * (s ^ 3)⁻¹) • … -/ rfl

open Filter Topology in
lemma pos_lim {Wn : ℕ → Bool → K3} {τn : ℕ → V → ℝ} (h : ∀ᶠ n in atTop, Pos (Wn n) (τn n)) (two : ∀ b, BK (W b)) (one : BM τ)
    (C : Bool → ℝ) (B : ℝ) (hC : ∀ n b x y q, |Wn n b x y q| ≤ C b) (hB : ∀ n p, |τn n p| ≤ B)
    (lW : ∀ b x y q, Tendsto (fun n => Wn n b x y q) atTop (𝓝 (W b x y q)))
    (lτ : ∀ p, Tendsto (fun n => τn n p) atTop (𝓝 (τ p))) : Pos W τ := by
  refine ⟨two, one, fun S => ge_of_tendsto ?_ (h.mono fun n k => k.le S)⟩
  --> S : St  ⊢ Tendsto (fun n => S.En (Wn n) (τn n)) atTop (𝓝 (S.En W τ))
  refine tendsto_finset_sum _ fun i _ => tendsto_finset_sum _ fun j _ => ?_
  --> i : Fin S.N;  x✝¹ : i ∈ univ;  j : Fin S.N;  x✝ : j ∈ univ
  --> ⊢ Tendsto (fun n => if i = j then S.E1 i (τn n) else S.E2 i j (Wn n (S.rel i j))) atTop (𝓝 (if i = j then S.E1 i τ else S.E2 i j (W (S.rel i j))))
  split_ifs with e
  --> e : i = j  ⊢ Tendsto (fun n => S.E1 i (τn n)) atTop (𝓝 (S.E1 i τ))
  · exact tendsto_integral_filter_of_dominated_convergence _ (h.mono fun n k => (S.has1 i k.one).1.1)
      (.of_forall fun n => ae_of_all _ fun p => abs_mul_le' (hB n _) le_rfl) (S.int_sq.abs.const_mul B)
      (ae_of_all _ fun p => (lτ _).mul_const _)
  --> e : ¬i = j  ⊢ Tendsto (fun n => S.E2 i j (Wn n (S.rel i j))) atTop (𝓝 (S.E2 i j (W (S.rel i j))))
  · exact tendsto_integral_filter_of_dominated_convergence _ (h.mono fun n k => (S.has2 e (k.two _)).1.1)
      (.of_forall fun n => ae_of_all _ fun p => abs_mul_le' (hC n _ _ _ _) le_rfl) ((S.intD e).abs.const_mul _)
      (ae_of_all _ fun p => (lW _ _ _ _).mul_const _)

end EP
end

/-! ## The operator inequalities: squares of operators with two and three legs

An amplitude `f w p p'` takes a particle from momentum `p` to `p'`. The squares are summed over the vector `w`. -/
noncomputable section
namespace EP
open MeasureTheory Finset

def wt (v : V) : ℝ := Real.exp (-(1 / 16) * ‖v‖ ^ 2)
lemma wt_pos (v) : 0 < wt v := Real.exp_pos _
lemma wt_le (v) : wt v ≤ 1 := Real.exp_le_one_iff.2 (by nlinarith [sq_nonneg ‖v‖])
lemma int_gauss {b : ℝ} (h : 0 < b) : Integrable fun v : V => Real.exp (-b * ‖v‖ ^ 2) :=
  .of_integral_ne_zero (by rw [GaussianFourier.integral_rexp_neg_mul_sq_norm h]; /-> ⊢ (Real.pi / b) ^ (↑(Module.finrank ℝ V) / 2) ≠ 0 -/ positivity)
lemma wt_int : Integrable wt := int_gauss (by norm_num)

structure NK (f : K3) : Prop where
  cont : Continuous fun x : V × V × V => f x.1 x.2.1 x.2.2
  le : ∃ C, 0 ≤ C ∧ ∀ w a b, |f w a b| ≤ C * (wt w * wt (b - a))
def Dom {α : Type*} [MeasurableSpace α] (K : V → α → ℝ) : Prop :=
  Measurable (fun x : V × α => K x.1 x.2) ∧ ∃ C, ∀ w a, |K w a| ≤ C * wt w

variable {f g : K3} {α : Type*} [MeasurableSpace α]
lemma NK.bm (h : NK f) (w a b : α → V) (m : Measurable fun x => (w x, a x, b x) := by fun_prop) :
    BM fun x => f (w x) (a x) (b x) := by
  obtain ⟨C, c, k⟩ := h.le
  --> C : ℝ;  c : 0 ≤ C;  k : ∀ (w a b : V), |f w a b| ≤ C * (wt w * wt (b - a))
  exact ⟨h.cont.measurable.comp m, C, fun x => (k _ _ _).trans (mul_le_of_le_one_right c (mul_le_one₀ (wt_le _) (wt_pos _).le (wt_le _)))⟩
lemma NK.dom (h : NK f) (k : NK g) (a b c d : α → V) (m : Measurable fun x => (a x, b x) := by fun_prop)
    (n : Measurable fun x => (c x, d x) := by fun_prop) : Dom fun w x => f w (a x) (b x) * g w (c x) (d x) := by
  obtain ⟨C, c0, hC⟩ := h.le
  --> C : ℝ;  c0 : 0 ≤ C;  hC : ∀ (w a b : V), |f w a b| ≤ C * (wt w * wt (b - a))
  obtain ⟨mg, B, hB⟩ := k.bm (α := V × α) (·.1) (c ·.2) (d ·.2) (measurable_fst.prodMk (n.comp measurable_snd))
  --> mg : Measurable fun x => g x.1 (c x.2) (d x.2);  B : ℝ
  --> hB : ∀ (x : V × α), |(fun x => g x.1 (c x.2) (d x.2)) x| ≤ B
  refine ⟨(h.cont.measurable.comp (measurable_fst.prodMk (m.comp measurable_snd))).mul mg, C * B, fun w x => ?_⟩
  --> w : V;  x : α  ⊢ |(fun w x => f w (a x) (b x) * g w (c x) (d x)) w x| ≤ C * B * wt w
  refine (abs_mul_le' ((hC _ _ _).trans ?_) (hB (w, x))).trans_eq (mul_right_comm C (wt w) B)
  --> ⊢ C * (wt w * wt (b x - a x)) ≤ C * wt w
  gcongr; /-> ⊢ wt w * wt (b x - a x) ≤ wt w -/ exact mul_le_of_le_one_right (wt_pos _).le (wt_le _)
lemma Dom.bm {K : V → α → ℝ} : Dom K → BM fun a => ∫ w, K w a
  | ⟨m, C, h⟩ => ⟨m.stronglyMeasurable.integral_prod_left'.measurable, _,
    fun a => norm_integral_le_of_norm_le (f := fun w => K w a) (wt_int.const_mul C) (ae_of_all _ fun w => h w a)⟩

def KD (f g : K3) : K3 := fun x y q => ∫ w, f w x (x + q) * g w (y - q) y
def KT (f : K3) : K3 := fun x y q => ∫ w, f w x (y - q) * f w (x + q) y
def KP (f : K3) : K3 := fun x y q => ∫ w, f w x y * f w (x + q) (y - q)
def KO (f g : K3) (p : V) : ℝ := ∫ p', ∫ w, f w p p' * g w p p'
def sw (f : K3) : K3 := fun w a b => f b a w

lemma domD (h : NK f) (k : NK g) : Dom fun w (x : V × V × V) => f w x.1 (x.1 + x.2.2) * g w (x.2.1 - x.2.2) x.2.1 := h.dom k _ _ _ _
lemma domT (h : NK f) : Dom fun w (x : V × V × V) => f w x.1 (x.2.1 - x.2.2) * f w (x.1 + x.2.2) x.2.1 := h.dom h _ _ _ _
lemma domP (h : NK f) : Dom fun w (x : V × V × V) => f w x.1 x.2.1 * f w (x.1 + x.2.2) (x.2.1 - x.2.2) := h.dom h _ _ _ _
lemma bkD (h : NK f) (k : NK g) : BK (KD f g) := (domD h k).bm
lemma bkT (h : NK f) : BK (KT f) := (domT h).bm
lemma bkP (h : NK f) : BK (KP f) := (domP h).bm
lemma NK.le2 (h : NK f) (k : NK g) : ∃ C, ∀ w a b, |f w a b * g w a b| ≤ C * wt (b - a) * wt w := by
  obtain ⟨C, -, hC⟩ := h.le
  --> C : ℝ;  hC : ∀ (w a b : V), |f w a b| ≤ C * (wt w * wt (b - a))
  obtain ⟨-, B, hB⟩ := k.bm (α := V × V × V) (·.1) (·.2.1) (·.2.2)
  --> B : ℝ;  hB : ∀ (x : V × V × V), |(fun x => g x.1 x.2.1 x.2.2) x| ≤ B
  exact ⟨C * B, fun w a b => (abs_mul_le' (hC _ _ _) (hB (w, a, b))).trans_eq (by ring)⟩
lemma bmO (h : NK f) (k : NK g) : BM (KO f g) := by
  obtain ⟨C, hC⟩ := h.le2 k
  --> C : ℝ;  hC : ∀ (w a b : V), |f w a b * g w a b| ≤ C * wt (b - a) * wt w
  refine ⟨(h.dom (α := V × V) k (·.1) (·.2) (·.1) (·.2)).bm.1.stronglyMeasurable.integral_prod_right'.measurable,
    ∫ b, C * wt b * ∫ w, wt w, fun a => ?_⟩
  --> a : V  ⊢ |KO f g a| ≤ ∫ (b : V), C * wt b * ∫ (w : V), wt w
  rw [← integral_sub_right_eq_self _ a]
  --> ⊢ |KO f g a| ≤ ∫ (x : V), C * wt (x - a) * ∫ (w : V), wt w ∂volume
  refine norm_integral_le_of_norm_le (G := ℝ) (((wt_int.comp_sub_right a).const_mul C).mul_const _) (ae_of_all _ fun b => ?_)
  --> b : V  ⊢ ‖∫ (w : V), f w a b * g w a b‖ ≤ C * wt (b - a) * ∫ (w : V), wt w
  rw [← integral_const_mul]
  --> ⊢ ‖∫ (w : V), f w a b * g w a b‖ ≤ ∫ (a_1 : V), C * wt (b - a) * wt a_1
  exact norm_integral_le_of_norm_le (wt_int.const_mul _) (ae_of_all _ fun w => hC w a b)

lemma shear {A B : Type*} [MeasureSpace A] [MeasureSpace B] [SFinite (volume : Measure A)] [SFinite (volume : Measure B)]
    (F : A → B → A) (m : Measurable fun x : B × A => F x.2 x.1) (h : ∀ b, MeasurePreserving (F · b)) :
    MeasurePreserving fun z : A × B => (F z.1 z.2, z.2) :=
  (Measure.measurePreserving_swap.comp ((MeasurePreserving.id volume).skew_product (g := fun b a => F a b) m
    (ae_of_all _ fun b => (h b).map_eq))).comp Measure.measurePreserving_swap

namespace St
variable (S : St)
abbrev Z := V × V × S.Ω
lemma m1 (a : V × S.Ω → V) (h : Continuous a := by fun_prop) : MeasurePreserving fun z : S.Z => (z.1 + a z.2, z.2) :=
  shear (fun w y => w + a y) (by fun_prop) fun _ => measurePreserving_add_right _ _
lemma m2 (a : V × S.Ω → V) (h : Continuous a := by fun_prop) : MeasurePreserving fun z : S.Z => (z.1, z.2.1 + a (z.1, z.2.2), z.2.2) :=
  (MeasurePreserving.id volume).skew_product (g := fun w (y : V × S.Ω) => (y.1 + a (w, y.2), y.2)) (by fun_prop)
    (ae_of_all _ fun w => (shear (fun r p => r + a (w, p)) (by fun_prop) fun _ => measurePreserving_add_right _ _).map_eq)
lemma m3 (a : V × V → S.Ω) (h : Continuous a := by fun_prop) : MeasurePreserving fun z : S.Z => (z.1, z.2.1, z.2.2 + a (z.1, z.2.1)) :=
  (MeasurePreserving.id volume).skew_product (g := fun w (y : V × S.Ω) => (y.1, y.2 + a (w, y.1))) (by fun_prop)
    (ae_of_all _ fun w => ((MeasurePreserving.id volume).skew_product (g := fun r p => p + a (w, r)) (by fun_prop)
      (ae_of_all _ fun _ => map_add_right_eq_self _ _)).map_eq)
lemma n1 : MeasurePreserving fun z : S.Z => (-z.1, z.2) := (Measure.measurePreserving_neg volume).prod (.id volume)
lemma n2 : MeasurePreserving fun z : S.Z => (z.1, -z.2.1, z.2.2) :=
  (MeasurePreserving.id volume).prod ((Measure.measurePreserving_neg volume).prod (.id volume))
lemma ms : MeasurePreserving fun z : S.Z => (z.2.1, z.1, z.2.2) := by
  convert S.n2.comp ((S.m1 (·.1)).comp ((S.m2 (-·.1)).comp (S.m1 (·.1)))) using 1
  --> ⊢ (fun z => (z.2.1, z.1, z.2.2)) = (fun z => (z.1, -z.2.1, z.2.2)) ∘ (fun z => (z.1 + z.2.1, z.2)) ∘ (fun z => (z.1, z.2.1 + -(z.1, z.2.2).1, z.2.2)) ∘ fun z => (z.1 + z.2.1, z.2)
  ext1 z; /-> z : S.Z  ⊢ (z.2.1, z.1, z.2.2) = ((fun z => (z.1, -z.2.1, z.2.2)) ∘ …) z -/ simp

lemma normal {i j} (h : i ≠ j) {K : V → V × V × V → ℝ} (d : Dom K) :
    HasInt volume (fun z : S.Z => K z.1 (z.2.2 i, z.2.2 j, z.2.1) * S.D i j z.2) (S.E2 i j fun x y q => ∫ w, K w (x, y, q)) := by
  obtain ⟨m, C, hC⟩ := d
  --> m : Measurable fun x => K x.1 x.2;  C : ℝ;  hC : ∀ (w : V) (a : V × V × V), |K w a| ≤ C * wt w
  have I : Integrable fun z : S.Z => K z.1 (z.2.2 i, z.2.2 j, z.2.1) * S.D i j z.2 :=
    ((wt_int.const_mul C).mul_prod (S.intD h).abs).mono'
      ((m.comp (f := fun z : S.Z => (z.1, z.2.2 i, z.2.2 j, z.2.1)) (by fun_prop)).aestronglyMeasurable.mul (S.intD h).1.comp_snd)
      (ae_of_all _ fun z => abs_mul_le' (hC _ _) le_rfl)
  exact ⟨I, (integral_prod_symm _ I).trans (by simp only [integral_mul_const]; /-> ⊢ ∫ (y : V × S.Ω), (∫ (a : V), K a (y.2 i, y.2 j, y.1)) * S.D i j y = S.E2 i j … -/ rfl)⟩

def u (f : K3) (j : Fin S.N) (z : S.Z) : ℝ := f z.1 (z.2.2 j - z.2.1) (z.2.2 j) * S.φ (z.2.2 - sg j z.2.1)
def G (f g : K3) (j k : Fin S.N) : ℝ := if j = k then S.E1 j (KO f g) else S.E2 j k (KD f g)

macro "same" "[" h:Lean.Parser.Tactic.simpLemma,* "]" : tactic => `(tactic|
  (simp only [St.u, St.D, sw, Function.comp_apply, Pi.add_apply, Pi.sub_apply, Pi.neg_apply, sg_apply, sg_zero, sg_add, sg_sub, sg_neg, if_true, if_false, $h,*]
   try abel_nf
   try ring))

lemma uu (hf : NK f) (hg : NK g) (j k) : HasInt volume (fun z => S.u f j z * S.u g k z) (S.G f g j k) := by
  unfold G; split_ifs with e
  --> e : j = k  ⊢ HasInt volume (fun z => S.u f j z * S.u g k z) (S.E1 j (KO f g))
  · subst e
    --> ⊢ HasInt volume (fun z => S.u f j z * S.u g j z) (S.E1 j (KO f g))
    obtain ⟨C, hC⟩ := hf.le2 hg
    --> C : ℝ;  hC : ∀ (w a b : V), |f w a b * g w a b| ≤ C * wt (b - a) * wt w
    have I : Integrable fun z : S.Z => f z.1 (z.2.2 j) (z.2.1 + z.2.2 j) * g z.1 (z.2.2 j) (z.2.1 + z.2.2 j) * S.φ z.2.2 ^ 2 :=
      (wt_int.mul_prod ((wt_int.const_mul C).mul_prod S.int_sq.abs)).mono'
        ((((hf.bm _ _ _).mul (hg.bm _ _ _)).1.mul (by fun_prop)).aestronglyMeasurable)
        (ae_of_all _ fun z => (abs_mul_le' (hC _ _ _) le_rfl).trans_eq (by simp; /-> z : V × V × (Fin S.N → V)  ⊢ C * wt z.2.1 * wt z.1 * S.φ z.2.2 ^ 2 = wt z.1 * (C * wt z.2.1 * S.φ z.2.2 ^ 2) -/ ring))
    refine ((hasInt I).comp (S.m3 fun x => -sg j x.2) fun _ => rfl).congr (fun z => by same []) ?_
    --> ⊢ S.E1 j (KO f g) = ∫ (x : S.Z), f x.1 (x.2.2 j) (x.2.1 + x.2.2 j) * g x.1 (x.2.2 j) (x.2.1 + x.2.2 j) * S.φ x.2.2 ^ 2
    refine Eq.trans ?_ (HasInt.right (HasInt.right (hasInt I))).2
    --> ⊢ S.E1 j (KO f g) = ∫ (x : S.Ω), (fun y => ∫ (x : V) (x_1 : V), f (x_1, x, y).1 ((x_1, x, y).2.2 j) ((x_1, x, y).2.1 + (x_1, x, y).2.2 j) * g (x_1, x, y).1 ((x_1, x, y).2.2 j) ((x_1, x, y).2.1 + (x_1, x, y).2.2 j) * S.φ (x_1, x, y).2.2 ^ 2) x
    simp only [integral_mul_const, E1, KO]
    --> ⊢ ∫ (p : S.Ω), (∫ (p' : V) (w : V), f w (p j) p' * g w (p j) p') * S.φ p ^ 2 = ∫ (x : S.Ω), (∫ (a : V) (a_1 : V), f a_1 (x j) (a + x j) * g a_1 (x j) (a + x j)) * S.φ x ^ 2
    congr; ext p; /-> p : S.Ω  ⊢ … = (∫ (a : V) (a_1 : V), f a_1 (p j) (a + p j) * g a_1 (p j) (a + p j)) * S.φ p ^ 2 -/ rw [← integral_add_right_eq_self _ (p j)]
  --> e : ¬j = k  ⊢ HasInt volume (fun z => S.u f j z * S.u g k z) (S.E2 j k (KD f g))
  · exact (S.normal e (domD hf hg)).comp (S.m3 fun x => -sg j x.2) fun z => by same [Ne.symm e]

lemma swap_eq (p : S.Ω) {j k} (e : j ≠ k) : p ∘ Equiv.swap j k = p + sg j (p k - p j) - sg k (p k - p j) := by
  ext1 l; by_cases a : l = j
  --> l : Fin S.N;  a : l = j  ⊢ (p ∘ ⇑(Equiv.swap j k)) l = (p + sg j (p k - p j) - sg k (p k - p j)) l
  · simp [a, e]
  --> l : Fin S.N;  a : ¬l = j  ⊢ (p ∘ ⇑(Equiv.swap j k)) l = (p + sg j (p k - p j) - sg k (p k - p j)) l
  by_cases b : l = k <;> simp [Equiv.swap_apply_def, a, b, e.symm]
def swp (j k : Fin S.N) (z : S.Z) : S.Z := (z.1, z.2.1, z.2.2 ∘ Equiv.swap j k)
lemma mp_perm {N : ℕ} (σ : Equiv.Perm (Fin N)) : MeasurePreserving fun p : Fin N → V => p ∘ σ :=
  volume_preserving_arrowCongr' σ.symm (MeasurableEquiv.refl V) (.id _)
lemma uT (hf : NK f) {j k} (e : j ≠ k) : HasInt volume (fun z => S.u f j z * S.u f j (S.swp j k z)) (S.E2 j k (KT f)) :=
  (S.normal e (domT hf)).comp ((S.m2 fun x => x.2 k - x.2 j).comp (S.n2.comp (S.m3 fun x => -sg j x.2))) fun z => by
    simp only [swp, S.swap_eq _ e]; same [e, Ne.symm e]
lemma u_swp {i k} (e : i ≠ k) (h : S.kind i = S.kind k) (j z) : S.u f j (S.swp i k z) = -S.u f (Equiv.swap i k j) z := by
  have : z.2.2 ∘ Equiv.swap i k - sg j z.2.1 = (z.2.2 - sg (Equiv.swap i k j) z.2.1) ∘ Equiv.swap i k := by ext1 l; /-> l : Fin S.N  ⊢ (z.2.2 ∘ ⇑(Equiv.swap i k) - sg j z.2.1) l = ((z.2.2 - sg ((Equiv.swap i k) j) z.2.1) ∘ ⇑(Equiv.swap i k)) l -/ simp
  simp [u, swp, this, S.anti i k e h]
lemma TD (hf : NK f) {j k} (e : j ≠ k) (h : S.kind j = S.kind k) : S.E2 j k (KT f) = -S.E2 j k (KD f f) :=
  (S.uT hf e).unique (((S.uu hf hf j k).mul (-1)).congr (fun z => by simp [S.u_swp e h]) (by simp [G, e]))

deriving instance DecidableEq for Kind
lemma transfer (hf : NK f) (j) (a : Kind) :
    0 ≤ ∑ k, if j = k then S.E1 j (KO f f) else if S.kind k = a then -S.E2 j k (KT f) else 0 := by
  have := pauli (μ := volume) {k | j ≠ k ∧ S.kind k = a} (S.u f j) (S.swp j) _ (fun k => S.E2 j k (KT f))
    (fun k => (MeasurePreserving.id volume).prod ((MeasurePreserving.id volume).prod (mp_perm _)))
    (fun k z => by simp [swp, Function.comp_def]) (fun i hi k hk e z => by
      --> i : Fin S.N;  hi : i ∈ {k | j ≠ k ∧ S.kind k = a};  k : Fin S.N;  hk : k ∈ {k | j ≠ k ∧ S.kind k = a}
      --> e : i ≠ k;  z : S.Z  ⊢ S.u f j (S.swp j k (S.swp j i z)) = -S.u f j (S.swp j k z)
      simp at hi hk
      --> hi : ¬j = i ∧ S.kind i = a;  hk : ¬j = k ∧ S.kind k = a
      have : S.swp j k (S.swp j i z) = S.swp i k (S.swp j k z) := by
        simp only [swp, Prod.mk.injEq, true_and]; ext1 l; simp only [Function.comp_apply]; congr 1; /-> l : Fin S.N  ⊢ z.2.2 ((Equiv.swap j i) ((Equiv.swap j k) l)) = z.2.2 ((Equiv.swap j k) ((Equiv.swap i k) l)) -/ grind
      rw [this, S.u_swp e (hi.2.trans hk.2.symm), Equiv.swap_apply_of_ne_of_ne hi.1 hk.1])
    (S.uu hf hf j j) fun k hk => S.uT hf (by simp at hk; /-> k : Fin S.N;  hk : ¬j = k ∧ S.kind k = a  ⊢ j ≠ k -/ exact hk.1)
  --> this : ∑ i with j ≠ i ∧ S.kind i = a, S.E2 j i (KT f) ≤ S.G f f j j
  refine le_trans (b := ∑ k, ((if j = k then S.E1 j (KO f f) else 0) - if j ≠ k ∧ S.kind k = a then S.E2 j k (KT f) else 0)) ?_ (sum_le_sum fun k _ => by grind)
  --> ⊢ 0 ≤ ∑ k, ((if j = k then S.E1 j (KO f f) else 0) - if j ≠ k ∧ S.kind k = a then S.E2 j k (KT f) else 0)
  simpa [G, sum_filter] using this

lemma direct (hf : NK f) (s : Fin S.N → ℝ) : 0 ≤ ∑ j, ∑ k, s j * s k * S.G f f j k :=
  (HasInt.sum fun j _ => HasInt.sum fun k _ => (S.uu hf hf j k).mul _).nonneg fun z =>
    (mul_self_nonneg (∑ j, s j * S.u f j z)).trans_eq (by rw [sum_mul_sum]; congr! 2; /-> x✝¹ : Fin S.N;  a✝¹ : x✝¹ ∈ univ;  x✝ : Fin S.N;  a✝ : x✝ ∈ univ  ⊢ s x✝¹ * S.u f x✝¹ z * (s x✝ * S.u f x✝ z) = s x✝¹ * s x✝ * (S.u f x✝¹ z * S.u f x✝ z) -/ ring)
end St

def sgn (b : Bool) : ℝ := bif b then -1 else 1
lemma St.sgn_rel (S : St) (i j) : sgn (S.rel i j) = charge (S.kind i) * charge (S.kind j) := by
  unfold St.rel charge; /-> ⊢ sgn ((S.kind i).positive != (S.kind j).positive) = (if (S.kind i).positive = true then 1 else -1) * if (S.kind j).positive = true then 1 else -1 -/ cases (S.kind i).positive <;> cases (S.kind j).positive <;> simp [sgn]
lemma St.E2_mul (S : St) (i j) (c : ℝ) (W : K3) : S.E2 i j (fun x y q => c * W x y q) = c * S.E2 i j W := by
  simp [St.E2, mul_assoc, integral_const_mul]
lemma low {W : Bool → K3} {τ : V → ℝ} (c : Bool → ℝ) (d : ℝ) (h : ∀ b, BK (W b)) (k : BM τ) :
    Low (fun b x y q => c b * W b x y q) (fun p => d * τ p)
      fun S => ∑ i, ∑ j, if i = j then d * S.E1 i τ else c (S.rel i j) * S.E2 i j (W (S.rel i j)) :=
  ⟨fun b => (BM.const _).mul (h b), (BM.const _).mul k, fun S => by simp [St.En, S.E2_mul, St.E1, mul_assoc, integral_const_mul]⟩

theorem pos_density (hf : NK f) : Pos (fun _ => KD f f) (KO f f) :=
  ⟨fun _ => bkD hf hf, bmO hf hf, fun S => by simpa [St.En, St.G] using S.direct hf 1⟩
theorem pos_charge (hf : NK f) : Pos (fun b x y q => sgn b * KD f f x y q) (fun p => 1 * KO f f p) :=
  (low sgn 1 (fun _ => bkD hf hf) (bmO hf hf)).pos fun S => (S.direct hf fun i => charge (S.kind i)).trans_eq (by
    --> ⊢ ∑ j, ∑ k, charge (S.kind j) * charge (S.kind k) * S.G f f j k = ∑ i, ∑ j, if i = j then 1 * S.E1 i (KO f f) else sgn (S.rel i j) * S.E2 i j (KD f f)
    congr! 2 with i _ j; rw [← S.sgn_rel]; /-> i : Fin S.N;  a✝¹ : i ∈ univ;  j : Fin S.N;  a✝ : j ∈ univ  ⊢ sgn (S.rel i j) * S.G f f i j = if i = j then 1 * S.E1 i (KO f f) else sgn (S.rel i j) * S.E2 i j (KD f f) -/ by_cases e : i = j <;> simp [St.G, e, sgn])
theorem pos_transfer (hf : NK f) (c : Bool) : Pos (fun b x y q => (if b = c then -1 else 0) * KT f x y q) (fun p => 2 * KO f f p) :=
  (low _ 2 (fun _ => bkT hf) (bmO hf hf)).pos fun S => sum_nonneg fun j _ => by
    --> ⊢ 0 ≤ ∑ j_1, if j = j_1 then 2 * S.E1 j (KO f f) else (if S.rel j j_1 = c then -1 else 0) * S.E2 j j_1 (KT f)
    refine (add_nonneg (S.transfer hf j ⟨(S.kind j).positive != c, true⟩) (S.transfer hf j ⟨(S.kind j).positive != c, false⟩)).trans_eq ?_
    --> ⊢ ((∑ k, if j = k then S.E1 j (KO f f) else if S.kind k = { positive := (S.kind j).positive != c, up := true } then -S.E2 j k (KT f) else 0) + ∑ k, if j = k then S.E1 j (KO f f) else if S.kind k = { positive := (S.kind j).positive != c, up := false } then -S.E2 j k (KT f) else 0) = …
    rw [← sum_add_distrib]; congr! 1 with k
    --> k : Fin S.N;  a✝ : k ∈ univ
    --> ⊢ ((if j = k then S.E1 j (KO f f) else …) + …) = if j = k then 2 * S.E1 j (KO f f) else (if S.rel j k = c then -1 else 0) * S.E2 j k (KT f)
    unfold St.rel
    --> ⊢ … = if j = k then 2 * S.E1 j (KO f f) else (if ((S.kind j).positive != (S.kind k).positive) = c then -1 else 0) * S.E2 j k (KT f)
    by_cases e : j = k
    --> e : j = k
    · simp [e, two_mul]
    --> e : ¬j = k
    rcases S.kind j with ⟨_ | _, _⟩ <;> rcases S.kind k with ⟨_ | _, _ | _⟩ <;> cases c <;> simp [e]
theorem pos_spin (hf : NK f) : Pos (fun b x y q => (bif b then 0 else -2) * KT f x y q + (bif b then 0 else -1) * KD f f x y q)
    (fun p => 3 * KO f f p + 0 * KO f f p) :=
  ((low _ 3 (fun _ => bkT hf) (bmO hf hf)).add (low _ 0 (fun _ => bkD hf hf) (bmO hf hf))).pos fun S => by
    --> ⊢ 0 ≤ (∑ i, ∑ j, if i = j then 3 * S.E1 i (KO f f) else (bif S.rel i j then 0 else -2) * S.E2 i j (KT f)) + ∑ i, ∑ j, if i = j then 0 * S.E1 i (KO f f) else (bif S.rel i j then 0 else -1) * S.E2 i j (KD f f)
    have d (c : Bool) := S.direct hf fun i => if (S.kind i).positive = c then sgn (S.kind i).up else 0
    --> d : ∀ (c : Bool), 0 ≤ ∑ j, ∑ k, ((if (S.kind j).positive = c then sgn (S.kind j).up else 0) * if (S.kind k).positive = c then sgn (S.kind k).up else 0) * S.G f f j k
    have t := sum_nonneg (s := univ) fun j _ => S.transfer hf j ⟨(S.kind j).positive, !(S.kind j).up⟩
    --> t : 0 ≤ ∑ i, ∑ k, if i = k then S.E1 i (KO f f) else if S.kind k = { positive := (S.kind i).positive, up := !(S.kind i).up } then -S.E2 i k (KT f) else 0
    refine (add_nonneg (add_nonneg (d true) (d false)) (add_nonneg t t)).trans_eq ?_
    simp only [← sum_add_distrib]
    refine sum_congr rfl fun j _ => sum_congr rfl fun k _ => ?_
    --> j : Fin S.N;  x✝¹ : j ∈ univ;  k : Fin S.N;  x✝ : k ∈ univ  ⊢ (long)
    unfold St.rel St.G
    by_cases e : j = k
    --> e : j = k  ⊢ (long)
    · subst e; rcases S.kind j with ⟨_ | _, _ | _⟩ <;> simp [sgn] <;> ring
    --> e : ¬j = k  ⊢ (long)
    have := S.TD hf e; revert this
    rcases S.kind j with ⟨_ | _, _ | _⟩ <;> rcases S.kind k with ⟨_ | _, _ | _⟩ <;> simp [e, sgn] <;> intros <;> linarith

namespace St
variable (S : St)
/-- Scatters particle `j` to momentum `w` from the pair `(a, b)`, with amplitude `F w a b`. -/
def v (F : K3) (i j : Fin S.N) (z : V × S.Ω) : ℝ := F (z.2 j) (z.2 i + z.1) (z.2 j - z.1) * S.φ (z.2 + sg i z.1 - sg j z.1)
lemma vv (hf : NK f) {i j} (e : i ≠ j) : HasInt volume (fun z : S.Z => S.v f i j (z.1, z.2.2) * S.v f i j z.2) (S.E2 i j (KP f)) :=
  (S.normal e (domP hf)).comp ((S.m1 (·.2 j)).comp ((S.m2 (-·.1)).comp (S.m3 fun x => sg i x.1 - sg j x.1))) fun z => by
    same [v, e, Ne.symm e]
lemma square {X : V × S.Ω → ℝ} {c} (h : HasInt volume (fun z : S.Z => X (z.1, z.2.2) * X z.2) c) :
    HasInt volume (fun p => (∫ q, X (q, p)) * ∫ q, X (q, p)) c := by
  simpa only [integral_mul_const, integral_const_mul] using HasInt.right (HasInt.right h)

/-- Exchanges particle `i` with the added one. -/
def ex (i : Fin S.N) (z : S.Z) : S.Z := (z.2.2 i, z.2.1 + z.1 - z.2.2 i, z.2.2 + sg i (z.1 - z.2.2 i))
lemma mp_ex (i) : MeasurePreserving (S.ex i) := by
  convert (S.m1 (·.2 i)).comp (S.n1.comp ((S.m3 fun x => sg i x.1).comp ((S.m2 (·.1)).comp (S.m1 (-·.2 i))))) using 1
  --> ⊢ S.ex i = (fun z => (z.1 + z.2.2 i, z.2)) ∘ (fun z => (-z.1, z.2)) ∘ (fun z => (z.1, z.2.1, z.2.2 + sg i (z.1, z.2.1).1)) ∘ (fun z => (z.1, z.2.1 + (z.1, z.2.2).1, z.2.2)) ∘ fun z => (z.1 + -z.2.2 i, z.2)
  ext1 z; /-> z : S.Z  ⊢ S.ex i z = ((fun z => (z.1 + z.2.2 i, z.2)) ∘ …) z -/ same [ex]
lemma ex_ex (i z) : S.ex i (S.ex i z) = z := by obtain ⟨w, r, p⟩ := z; /-> w r : V;  p : S.Ω  ⊢ S.ex i (S.ex i (w, r, p)) = (w, r, p) -/ same [ex]
lemma u_ex (i z) : S.u f i (S.ex i z) = S.u (sw f) i z := by same [ex]
def X (f g : K3) (i j k : Fin S.N) : ℝ := ∫ z, S.u f j z * S.u g k (S.ex i z)
lemma hasX (hf : NK f) (hg : NK g) (i j k) : HasInt volume (fun z => S.u f j z * S.u g k (S.ex i z)) (S.X f g i j k) := by
  have m {f} (h : NK f) (j) : MemLp (S.u f j) 2 :=
    (memLp_two_iff_integrable_sq ((h.bm _ _ _).1.mul (by fun_prop)).aestronglyMeasurable).2 (by simp only [sq]; /-> hf : NK f✝;  h : NK f  ⊢ Integrable (fun x => ((fun x => f x.1 (x.2.2 j - x.2.1) (x.2.2 j)) * fun z => S.φ (z.2.2 - sg j z.2.1)) x * ((fun x => f x.1 (x.2.2 j - x.2.1) (x.2.2 j)) * fun z => S.φ (z.2.2 - sg j z.2.1)) x) volume -/ exact (S.uu h h j j).1)
  exact hasInt ((m hf j).integrable_mul ((m hg k).comp_measurePreserving (S.mp_ex i)))
lemma X1 (hf : NK f) (hg : NK (sw g)) (i j) : S.X f g i j i = S.G f (sw g) j i := by
  simpa only [X, u_ex] using (S.uu hf hg j i).2
lemma X2 (hf : NK f) (hg : NK g) (i j k) : S.X g f i k j = S.X f g i j k :=
  ((S.hasX hf hg i j k).comp (S.mp_ex i) fun z => by rw [ex_ex, mul_comm]).2
lemma X3 (hf : NK (sw f)) {i j} (e : j ≠ i) : S.X f f i j j = S.E2 j i (KT (sw f)) :=
  ((S.normal e (domT hf)).comp ((S.m1 (·.2 j)).comp ((S.m2 (·.2 i)).comp (S.n2.comp (S.ms.comp (S.m3 fun x => -sg j x.2))))) fun z => by
    same [ex, e, Ne.symm e]).2
lemma X4 (hf : NK f) (hg : NK g) {i j k} (a : i ≠ j) (b : i ≠ k) (c : j ≠ k) :
    HasInt volume (fun z : S.Z => S.v (flip f) i j (z.1, z.2.2) * S.v (flip g) i k z.2) (S.X f g i j k) :=
  (S.hasX hf hg i j k).comp ((S.m1 fun x => x.2 i - x.1).comp (S.n1.comp (S.n2.comp (S.ms.comp (S.m3 fun x => sg i x.2 - sg j x.1 - sg k x.2))))) fun z => by
    same [ex, v, flip, a, b, c, a.symm, b.symm, c.symm]
end St

theorem pos_pair (hf : NK f) (c : Bool) : Pos (fun b x y q => (if b = c then 1 else 0) * KP f x y q) (fun _ => 0 * 0) :=
  (low _ 0 (fun _ => bkP hf) (BM.const 0)).pos fun S => sum_nonneg fun i _ => sum_nonneg fun j _ => by
    --> ⊢ 0 ≤ if i = j then 0 * S.E1 i fun x => 0 else (if S.rel i j = c then 1 else 0) * S.E2 i j (KP f)
    by_cases e : i = j
    --> e : i = j
    · simp [e]
    --> e : ¬i = j
    rw [if_neg e]; /-> ⊢ 0 ≤ (if S.rel i j = c then 1 else 0) * S.E2 i j (KP f) -/ exact mul_nonneg (by positivity) ((S.square (S.vv hf e)).nonneg fun _ => mul_self_nonneg _)

def KC (f : K3) (h : V → ℝ) : K3 := fun x y q => h x * f (x + q) y (y - q)

theorem pos_cubic {f : Bool → K3} {h : V → ℝ} (hA : ∀ b, NK (f b)) (hB : ∀ b, NK (sw (f b))) (hP : ∀ b, NK (flip (f b))) (hh : BM h) :
    Pos (fun b x y q => KP (flip (f b)) x y q + 2 * KC (f b) h x y q + 2 * KD (f false) (f b) x y q + 2 * KD (f true) (f !b) x y q
      - 2 * KD (f b) (sw (f false)) x y q - KT (sw (f b)) x y q)
      (fun p => h p * h p + 2 * KO (f false) (f false) p + 2 * KO (f true) (f true) p - KO (f false) (sw (f false)) p) := by
  have bC (b) : BK (KC (f b) h) := (hh.comp fun x : V × V × V => x.1).mul ((hA b).bm _ _ _)
  have := (((((low 1 1 (fun b => bkP (hP b)) (hh.mul hh)).add (low 2 0 bC hh)).add
    (low 2 2 (fun b => bkD (hA false) (hA b)) (bmO (hA false) (hA false)))).add
    (low 2 2 (fun b => bkD (hA true) (hA !b)) (bmO (hA true) (hA true)))).add
    (low (-2) (-1) (fun b => bkD (hA b) (hB false)) (bmO (hA false) (hB false)))).add (low (-1) 0 (fun b => bkT (hB b)) hh)
  refine (this.pos fun S => ?_).congr (fun _ _ _ _ => by simp; ring) (fun _ => by ring)
  --> S : St  ⊢ (long)
  let X (i j k) := S.X (f (S.rel i j)) (f (S.rel i k)) i j k
  let Y (i j k) := if i = j ∨ i = k ∨ j = k then 0 else X i j k
  have one (i) : 0 ≤ ∑ j, ((if i = j then S.E1 i (fun p => h p * h p) else
      2 * S.E2 i j (KC (f (S.rel i j)) h) + S.E2 i j (KP (flip (f (S.rel i j))))) + ∑ k, Y i j k) := by
    let v (j z) := if i = j then 0 else S.v (flip (f (S.rel i j))) i j z
    have b (j) : HasInt volume (fun z : V × S.Ω => h (z.2 i) * S.φ z.2 * v j z) (if i = j then 0 else S.E2 i j (KC (f (S.rel i j)) h)) := by
      by_cases e : i = j
      --> e : i = j
      · simpa [v, e] using HasInt.zero
      --> e : ¬i = j
      · exact (S.has2 e (bC (S.rel i j))).congr (fun z => by same [v, e, St.v, KC, flip]) (by simp [e])
    have c (j k) : HasInt volume (fun z : S.Z => v j (z.1, z.2.2) * v k z.2)
        (Y i j k + if j = k then if i = j then 0 else S.E2 i j (KP (flip (f (S.rel i j)))) else 0) := by
      by_cases a : i = j
      --> a : i = j
      · simpa [v, Y, a] using HasInt.zero
      --> a : ¬i = j
      by_cases b : i = k
      --> b : i = k
      · subst b; /-> b : ∀ (j : Fin S.N), HasInt volume (fun z => h (z.2 i) * S.φ z.2 * v j z) (if i = j then 0 else S.E2 i j (KC (f (S.rel i j)) h))  ⊢ HasInt volume (fun z => v j (z.1, z.2.2) * v i z.2) (Y i j i + if j = i then … else 0) -/ simpa [v, Y, Ne.symm a] using HasInt.zero
      --> b : ¬i = k
      by_cases c : j = k
      --> c : j = k
      · subst c; /-> b : ¬i = j  ⊢ HasInt volume (fun z => v j (z.1, z.2.2) * v j z.2) (Y i j j + if j = j then … else 0) -/ simpa [v, Y, a] using S.vv (hP _) a
      --> c : ¬j = k
      · simpa [v, Y, a, b, c] using S.X4 (hA _) (hA _) a b c
    have b' := HasInt.right (HasInt.sum (s := univ) fun j _ => b j)
    --> b' : HasInt volume (fun y => ∫ (x : V), ∑ i_1, h ((x, y).2 i) * S.φ (x, y).2 * v i_1 (x, y)) (∑ i_1, if i = i_1 then 0 else S.E2 i i_1 (KC (f (S.rel i i_1)) h))
    simp only [← mul_sum, integral_const_mul] at b'
    --> b' : HasInt volume (fun y => h (y i) * S.φ y * ∫ (a : V), ∑ i, v i (a, y)) …
    have c' := HasInt.sum (s := univ) fun j _ => HasInt.sum (s := univ) fun k _ => c j k
    --> c' : HasInt volume (fun x => ∑ i, ∑ i_1, v i (x.1, x.2.2) * v i_1 x.2) (∑ i_1, ∑ i_2, (Y i i_1 i_2 + if i_1 = i_2 then if i = i_1 then 0 else S.E2 i i_1 (KP (flip (f (S.rel i i_1)))) else 0))
    simp only [← sum_mul_sum] at c'
    --> c' : HasInt volume (fun x => (∑ i, v i (x.1, x.2.2)) * ∑ j, v j x.2) …
    refine ((((S.has1 i (hh.mul hh)).add (b'.mul 2)).add (S.square (X := fun z => ∑ j, v j z) c')).nonneg fun p => ?_).trans_eq ?_
    --> p : S.Ω
    --> ⊢ 0 ≤ h (p i) * h (p i) * S.φ p ^ 2 + 2 * (h (p i) * S.φ p * ∫ (a : V), ∑ i, v i (a, p)) + (∫ (q : V), ∑ j, v j (q, p)) * ∫ (q : V), ∑ j, v j (q, p)
    · nlinarith [sq_nonneg (h (p i) * S.φ p + ∫ q, ∑ j, v j (q, p))]
    --> ⊢ ((S.E1 i fun x => h x * h x) + 2 * ∑ i_1, if i = i_1 then 0 else S.E2 i i_1 (KC (f (S.rel i i_1)) h)) + ∑ i_1, ∑ i_2, (Y i i_1 i_2 + if i_1 = i_2 then if i = i_1 then 0 else S.E2 i i_1 (KP (flip (f (S.rel i i_1)))) else 0) = …
    · conv_lhs => rw [show S.E1 i (fun p => h p * h p) = ∑ j, if i = j then S.E1 i (fun p => h p * h p) else 0 by simp]
      --> ⊢ ((∑ j, if i = j then S.E1 i fun p => h p * h p else 0) + …) + … = …
      rw [mul_sum, ← sum_add_distrib, ← sum_add_distrib]
      --> ⊢ ∑ x, (((if i = x then S.E1 i fun p => h p * h p else 0) + 2 * if i = x then 0 else S.E2 i x (KC (f (S.rel i x)) h)) + ∑ i_1, (Y i x i_1 + if x = i_1 then if i = x then 0 else S.E2 i x (KP (flip (f (S.rel i x)))) else 0)) = …
      refine sum_congr rfl fun j _ => ?_
      --> j : Fin S.N;  x✝ : j ∈ univ
      --> ⊢ ((if i = j then S.E1 i fun p => h p * h p else 0) + 2 * if i = j then 0 else S.E2 i j (KC (f (S.rel i j)) h)) + ∑ i_1, (Y i j i_1 + if j = i_1 then if i = j then 0 else … else 0) = (if i = j then S.E1 i fun p => h p * h p else 2 * S.E2 i j (KC (f (S.rel i j)) h) + S.E2 i j (KP (flip (f (S.rel i j))))) + ∑ k, Y i j k
      rw [sum_add_distrib, sum_ite_eq]; by_cases e : i = j <;> simp [e]; /-> e : ¬i = j  ⊢ 2 * S.E2 i j (KC (f (S.rel i j)) h) + (∑ x, Y i j x + …) = … + ∑ x, Y i j x -/ ring
  let F (a : Kind) (j) := f (a.positive != (S.kind j).positive)
  have two (a : Kind) : ∑ i, (if S.kind i = a then ∑ j, ∑ k, X i j k else 0) ≤ ∑ j, ∑ k, S.G (F a j) (F a k) j k := by
    rw [← sum_filter]
    --> ⊢ ∑ a with S.kind a = a, ∑ j, ∑ k, X a j k ≤ ∑ j, ∑ k, S.G (F a j) (F a k) j k
    refine pauli _ (fun z => ∑ j, S.u (F a j) j z) S.ex _ _ S.mp_ex S.ex_ex (fun i hi k hk e z => ?_) ?_ fun i hi => ?_
    --> i : Fin S.N;  hi : i ∈ {a_1 | S.kind a_1 = a};  k : Fin S.N;  hk : k ∈ {a_1 | S.kind a_1 = a}
    --> e : i ≠ k;  z : S.Z  ⊢ ∑ j, S.u (F a j) j (S.ex k (S.ex i z)) = -∑ j, S.u (F a j) j (S.ex k z)
    · simp at hi hk
      --> hi : S.kind i = a;  hk : S.kind k = a
      have : S.ex k (S.ex i z) = S.swp i k (S.ex k z) := by simp only [St.swp, S.swap_eq _ e]; /-> ⊢ S.ex k (S.ex i z) = ((S.ex k z).1, (S.ex k z).2.1, (S.ex k z).2.2 + sg i ((S.ex k z).2.2 k - (S.ex k z).2.2 i) - sg k ((S.ex k z).2.2 k - (S.ex k z).2.2 i)) -/ same [St.ex, e, e.symm]
      simp only [this, S.u_swp e (hi.trans hk.symm), sum_neg_distrib, neg_inj]
      --> ⊢ ∑ x, S.u (F a x) ((Equiv.swap i k) x) (S.ex k z) = ∑ j, S.u (F a j) j (S.ex k z)
      refine Fintype.sum_equiv (Equiv.swap i k) _ _ fun j => ?_
      --> j : Fin S.N
      --> ⊢ S.u (F a j) ((Equiv.swap i k) j) (S.ex k z) = S.u (F a ((Equiv.swap i k) j)) ((Equiv.swap i k) j) (S.ex k z)
      simp only [F, Equiv.apply_swap_eq_self (hi.trans hk.symm)]
    --> ⊢ HasInt volume (fun x => (∑ j, S.u (F a j) j x) * ∑ j, S.u (F a j) j x) (∑ j, ∑ k, S.G (F a j) (F a k) j k)
    · simp only [sum_mul_sum]; /-> ⊢ HasInt volume (fun x => ∑ i, ∑ j, S.u (F a i) i x * S.u (F a j) j x) (∑ j, ∑ k, S.G (F a j) (F a k) j k) -/ exact HasInt.sum fun j _ => HasInt.sum fun k _ => S.uu (hA _) (hA _) j k
    --> i : Fin S.N;  hi : i ∈ {a_1 | S.kind a_1 = a}
    --> ⊢ HasInt volume (fun x => (∑ j, S.u (F a j) j x) * ∑ j, S.u (F a j) j (S.ex i x)) (∑ j, ∑ k, X i j k)
    · simp at hi; subst hi
      --> ⊢ HasInt volume (fun x => (∑ j, S.u (F (S.kind i) j) j x) * ∑ j, S.u (F (S.kind i) j) j (S.ex i x)) (∑ j, ∑ k, X i j k)
      simp only [sum_mul_sum]; /-> ⊢ HasInt volume (fun x => ∑ i_1, ∑ j, S.u (F (S.kind i) i_1) i_1 x * S.u (F (S.kind i) j) j (S.ex i x)) (∑ j, ∑ k, X i j k) -/ exact HasInt.sum fun j _ => HasInt.sum fun k _ => S.hasX (hA _) (hA _) i j k
  let R (j i) := if j = i then X i i i else 2 * X i j i + X i j j
  have three (i) : ∑ j, ∑ k, X i j k = ∑ j, ∑ k, Y i j k + ∑ j, R j i := by
    have e (j k) : X i j k = Y i j k + (if i = k then X i j i else 0) + (if j = k then if j = i then 0 else X i j j else 0)
        + (if i = j then if k = i then 0 else X i k i else 0) := by
      have : X i j k = X i k j := S.X2 (hA _) (hA _) _ _ _
      simp only [Y]; clear_value X; clear * - this; /-> ⊢ X i j k = (((if i = j ∨ i = k ∨ j = k then 0 else X i j k) + if i = k then X i j i else 0) + …) + … -/ grind
    rw [sum_congr rfl fun j _ => sum_congr rfl fun k _ => e j k]
    --> ⊢ ∑ j, ∑ k, (((Y i j k + if i = k then X i j i else 0) + if j = k then if j = i then 0 else X i j j else 0) + if i = j then if k = i then 0 else X i k i else 0) = ∑ j, ∑ k, Y i j k + ∑ j, R j i
    simp only [sum_add_distrib, sum_ite_irrel, sum_const_zero, sum_ite_eq, mem_univ, if_true, add_assoc, add_right_inj]
    --> ⊢ ∑ x, X i x i + ((∑ x, if x = i then 0 else X i x x) + ∑ x, if x = i then 0 else X i x i) = ∑ j, R j i
    simp only [← sum_add_distrib, R]; refine sum_congr rfl fun j _ => ?_
    --> j : Fin S.N;  x✝ : j ∈ univ
    --> ⊢ X i j i + ((if j = i then 0 else X i j j) + if j = i then 0 else X i j i) = if j = i then X i i i else 2 * X i j i + X i j j
    by_cases e : j = i <;> simp [e]; /-> e : ¬j = i  ⊢ X i j i + (X i j j + X i j i) = 2 * X i j i + X i j j -/ ring
  have four : ∑ i, ∑ j, ∑ k, X i j k ≤ _ := le_trans (by
    --> ⊢ ∑ i, ∑ j, ∑ k, X i j k ≤ ((∑ i, if S.kind i = { positive := true, up := true } then ∑ j, ∑ k, X i j k else 0) + ∑ i, if S.kind i = { positive := true, up := false } then ∑ j, ∑ k, X i j k else 0) + ((∑ i, if S.kind i = { positive := false, up := true } then ∑ j, ∑ k, X i j k else 0) + ∑ i, if S.kind i = { positive := false, up := false } then ∑ j, ∑ k, X i j k else 0)
    simp only [← sum_add_distrib]; refine sum_le_sum fun i _ => ?_
    --> i : Fin S.N;  x✝ : i ∈ univ
    --> ⊢ ∑ j, ∑ k, X i j k ≤ ((if … then ∑ j, ∑ k, X i j k else 0) + …) + ((if … then ∑ j, ∑ k, X i j k else 0) + …)
    rcases S.kind i with ⟨_ | _, _ | _⟩ <;> simp)
    (add_le_add (add_le_add (two ⟨true, true⟩) (two ⟨true, false⟩)) (add_le_add (two ⟨false, true⟩) (two ⟨false, false⟩)))
  have five := sum_nonneg (s := univ) fun i _ => one i
  --> five : 0 ≤ ∑ i, ∑ j, ((if i = j then S.E1 i fun p => h p * h p else 2 * S.E2 i j (KC (f (S.rel i j)) h) + S.E2 i j (KP (flip (f (S.rel i j))))) + ∑ k, Y i j k)
  --> ⊢ (long)
  simp only [three, sum_add_distrib] at four five
  --> five : 0 ≤ (∑ x, ∑ x_1, if x = x_1 then S.E1 x fun p => h p * h p else 2 * S.E2 x x_1 (KC (f (S.rel x x_1)) h) + S.E2 x x_1 (KP (flip (f (S.rel x x_1))))) + ∑ x, ∑ x_1, ∑ k, Y x x_1 k
  --> ⊢ (long)
  rw [sum_comm (f := fun i j => R j i)] at four
  have key {a y r g : ℝ} (h : 0 ≤ a + y) (k : y + r ≤ g) : 0 ≤ a + g - r := by linarith
  refine (key five four).trans_eq ?_
  simp only [← sum_add_distrib, ← sum_sub_distrib]
  refine sum_congr rfl fun j _ => sum_congr rfl fun k _ => ?_
  --> j : Fin S.N;  x✝¹ : j ∈ univ;  k : Fin S.N;  x✝ : k ∈ univ  ⊢ (long)
  simp only [R, X, F, S.X1 (hA _) (hB _), S.rel_self, S.rel_comm k j]
  by_cases e : j = k
  --> e : j = k  ⊢ (long)
  · subst e; cases (S.kind j).positive <;> simp [St.G] <;> ring
  --> e : ¬j = k  ⊢ (long)
  · rw [S.X3 (hB _) e]; unfold St.rel
    cases (S.kind j).positive <;> cases (S.kind k).positive <;> simp [St.G, e] <;> ring

end EP
end

/-! ## Polynomial functions, and testing them on a simplex of integer points -/
noncomputable section
namespace EP
open Finset
variable {n : ℕ}

/-- A polynomial of degree at most `d`. -/
inductive IsP : ℕ → ((Fin n → ℝ) → ℝ) → Prop
  | const (d c) : IsP d fun _ => c
  | add {d f g} : IsP d f → IsP d g → IsP d fun x => f x + g x
  | step {d f} (i) : IsP d f → IsP (d + 1) fun x => x i * f x

variable {d k : ℕ} {f g : (Fin n → ℝ) → ℝ}
lemma IsP.congr (h : IsP d f) (e : ∀ x, g x = f x) : IsP d g := by rwa [funext e]
lemma IsP.mono (h : IsP d f) (e : d ≤ k) : IsP k f := by
  induction h generalizing k with
  --> c✝ : ℝ;  e : d✝ ≤ k  ⊢ IsP k fun x => c✝
  | const => exact .const ..
  --> a✝¹ : IsP d✝ f✝;  a✝ : IsP d✝ g✝;  a : ∀ {k : ℕ}, d✝ ≤ k → IsP k f✝;  b : ∀ {k : ℕ}, d✝ ≤ k → IsP k g✝
  --> e : d✝ ≤ k  ⊢ IsP k fun x => f✝ x + g✝ x
  | add _ _ a b => exact (a e).add (b e)
  --> i : Fin n;  a✝ : IsP d✝ f✝;  a : ∀ {k : ℕ}, d✝ ≤ k → IsP k f✝;  e : d✝ + 1 ≤ k
  --> ⊢ IsP k fun x => x i * f✝ x
  | step i _ a => obtain _ | k := k; omega; /-> e : d✝ + 1 ≤ k + 1  ⊢ IsP (k + 1) fun x => x i * f✝ x -/ exact (a (by omega)).step i
lemma IsP.smul (h : IsP d f) (c : ℝ) : IsP d fun x => c * f x := by
  induction h with
  --> ⊢ IsP d✝ fun x => c * (fun x => c✝) x
  | const => exact .const ..
  --> a✝¹ : IsP d✝ f✝;  a✝ : IsP d✝ g✝;  a : IsP d✝ fun x => c * f✝ x;  b : IsP d✝ fun x => c * g✝ x
  --> ⊢ IsP d✝ fun x => c * (fun x => f✝ x + g✝ x) x
  | add _ _ a b => exact (a.add b).congr fun _ => by ring
  --> i : Fin n;  a✝ : IsP d✝ f✝;  a : IsP d✝ fun x => c * f✝ x
  --> ⊢ IsP (d✝ + 1) fun x => c * (fun x => x i * f✝ x) x
  | step i _ a => exact (a.step i).congr fun _ => by ring
lemma IsP.muls (h : IsP d f) (c : ℝ) : IsP d fun x => f x * c := (h.smul c).congr fun _ => by ring
lemma IsP.div (h : IsP d f) (c : ℝ) : IsP d fun x => f x / c := h.muls _
lemma IsP.neg (h : IsP d f) : IsP d fun x => -f x := (h.smul (-1)).congr fun _ => by ring
lemma IsP.sub (h : IsP d f) (k : IsP d g) : IsP d fun x => f x - g x := h.add k.neg
lemma IsP.var (i : Fin n) : IsP 1 fun x => x i := ((IsP.const 0 1).step i).congr (by simp)
lemma IsP.mul {m} (h : IsP d f) (l : IsP k g) (e : d + k ≤ m := by omega) : IsP m fun x => f x * g x := by
  refine IsP.mono ?_ e; clear e
  --> ⊢ IsP (d + k) fun x => f x * g x
  induction h with
  --> c✝ : ℝ  ⊢ IsP (d✝ + k) fun x => (fun x => c✝) x * g x
  | const => exact (l.smul _).mono (by omega)
  --> a✝¹ : IsP d✝ f✝;  a✝ : IsP d✝ g✝;  a : IsP (d✝ + k) fun x => f✝ x * g x
  --> b : IsP (d✝ + k) fun x => g✝ x * g x  ⊢ IsP (d✝ + k) fun x => (fun x => f✝ x + g✝ x) x * g x
  | add _ _ a b => exact (a.add b).congr fun _ => by ring
  --> i : Fin n;  a✝ : IsP d✝ f✝;  a : IsP (d✝ + k) fun x => f✝ x * g x
  --> ⊢ IsP (d✝ + 1 + k) fun x => (fun x => x i * f✝ x) x * g x
  | step i _ a => exact ((a.step i).mono (by omega)).congr fun _ => by ring
lemma IsP.times (h : IsP d f) (l : IsP k g) : IsP (d + k) fun x => f x * g x := h.mul l
lemma IsP.pow (h : IsP d f) (m : ℕ) : IsP (d * m) fun x => f x ^ m := by
  induction m with
  --> ⊢ IsP (d * 0) fun x => f x ^ 0
  | zero => exact .const ..
  --> a : IsP (d * m) fun x => f x ^ m  ⊢ IsP (d * (m + 1)) fun x => f x ^ (m + 1)
  | succ m a => exact a.times h
lemma IsP.sum {m} {f : ℕ → (Fin n → ℝ) → ℝ} (h : ∀ i < m, IsP d (f i)) : IsP d fun x => ∑ i ∈ range m, f i x := by
  induction m with
  --> h : ∀ i < 0, IsP d (f i)  ⊢ IsP d fun x => ∑ i ∈ range 0, f i x
  | zero => exact .const ..
  --> a : (∀ i < m, IsP d (f i)) → IsP d fun x => ∑ i ∈ range m, f i x;  h : ∀ i < m + 1, IsP d (f i)
  --> ⊢ IsP d fun x => ∑ i ∈ range (m + 1), f i x
  | succ m a => exact ((a fun i _ => h i (by omega)).add (h m (by omega))).congr fun _ => sum_range_succ ..

lemma IsP.diff (h : IsP d f) (v) : IsP (d - 1) (fun x => f (x + v) - f x) ∧ (d = 0 → ∀ x, f (x + v) = f x) := by
  induction h with
  --> c✝ : ℝ
  --> ⊢ (IsP (d✝ - 1) fun x => (fun x => c✝) (x + v) - (fun x => c✝) x) ∧ (d✝ = 0 → ∀ (x : Fin n → ℝ), (fun x => c✝) (x + v) = (fun x => c✝) x)
  | const => exact ⟨.const .., by simp⟩
  --> a✝¹ : IsP d✝ f✝;  a✝ : IsP d✝ g✝
  --> a : (IsP (d✝ - 1) fun x => f✝ (x + v) - f✝ x) ∧ (d✝ = 0 → ∀ (x : Fin n → ℝ), f✝ (x + v) = f✝ x)
  --> b : (IsP (d✝ - 1) fun x => g✝ (x + v) - g✝ x) ∧ (d✝ = 0 → ∀ (x : Fin n → ℝ), g✝ (x + v) = g✝ x)
  --> ⊢ (IsP (d✝ - 1) fun x => (fun x => f✝ x + g✝ x) (x + v) - (fun x => f✝ x + g✝ x) x) ∧ (d✝ = 0 → ∀ (x : Fin n → ℝ), (fun x => f✝ x + g✝ x) (x + v) = (fun x => f✝ x + g✝ x) x)
  | add _ _ a b => exact ⟨(a.1.add b.1).congr fun _ => by ring, fun e x => by simp [a.2 e, b.2 e]⟩
  | @step d f i h a =>
    --> i : Fin n;  a : (IsP (d - 1) fun x => f (x + v) - f x) ∧ (d = 0 → ∀ (x : Fin n → ℝ), f (x + v) = f x)
    --> ⊢ (IsP (d + 1 - 1) fun x => (fun x => x i * f x) (x + v) - (fun x => x i * f x) x) ∧ (d + 1 = 0 → ∀ (x : Fin n → ℝ), (fun x => x i * f x) (x + v) = (fun x => x i * f x) x)
    refine ⟨?_, by simp⟩
    --> ⊢ IsP (d + 1 - 1) fun x => (fun x => x i * f x) (x + v) - (fun x => x i * f x) x
    obtain _ | d := d
    --> h : IsP 0 f
    --> a : (IsP (0 - 1) fun x => f (x + v) - f x) ∧ (0 = 0 → ∀ (x : Fin n → ℝ), f (x + v) = f x)
    --> ⊢ IsP (0 + 1 - 1) fun x => (fun x => x i * f x) (x + v) - (fun x => x i * f x) x
    · exact (h.smul (v i)).congr fun x => by simp [a.2]; /-> x : Fin n → ℝ  ⊢ (x i + v i) * f x - x i * f x = v i * f x -/ ring
    --> h : IsP (d + 1) f
    --> a : (IsP (d + 1 - 1) fun x => f (x + v) - f x) ∧ (d + 1 = 0 → ∀ (x : Fin n → ℝ), f (x + v) = f x)
    --> ⊢ IsP (d + 1 + 1 - 1) fun x => (fun x => x i * f x) (x + v) - (fun x => x i * f x) x
    · exact ((a.1.step i).add (((a.1.mono (by omega)).add h).smul (v i))).congr fun x => by simp; /-> x : Fin n → ℝ  ⊢ (x i + v i) * f (x + v) - x i * f x = x i * (f (x + v) - f x) + v i * f (x + v) -/ ring

def pt (m : Fin n → ℕ) : Fin n → ℝ := fun i => m i
lemma IsP.vanish (h : IsP d f) (z : ∀ m, ∑ i, m i ≤ d → f (pt m) = 0) (x) : f x = 0 := by
  have p0 : pt (0 : Fin n → ℕ) = 0 := by ext; /-> x✝ : Fin n  ⊢ pt 0 x✝ = 0 x✝ -/ simp [pt]
  have pa (a b : Fin n → ℕ) : pt (a + b) = pt a + pt b := by ext; /-> x✝ : Fin n  ⊢ pt (a + b) x✝ = (pt a + pt b) x✝ -/ simp [pt]
  induction d generalizing f x with
  --> h : IsP 0 f;  z : ∀ (m : Fin n → ℕ), ∑ i, m i ≤ 0 → f (pt m) = 0
  | zero => rw [← z 0 (by simp), ← (h.diff x).2 rfl (pt 0), p0, zero_add]
  | succ d ih =>
    --> ih : ∀ {f : (Fin n → ℝ) → ℝ}, IsP d f → (∀ (m : Fin n → ℕ), ∑ i, m i ≤ d → f (pt m) = 0) → ∀ (x : Fin n → ℝ), f x = 0
    --> h : IsP (d + 1) f;  z : ∀ (m : Fin n → ℕ), ∑ i, m i ≤ d + 1 → f (pt m) = 0
    have s (i x) := sub_eq_zero.1 (ih (h.diff (pt (Pi.single i 1))).1 (fun m e => by
      --> i : Fin n;  m : Fin n → ℕ;  e : ∑ i, m i ≤ d  ⊢ f (pt m + pt (Pi.single i 1)) - f (pt m) = 0
      rw [← pa, z, z, sub_zero]; omega; simpa [sum_add_distrib]) x)
    --> s : ∀ (i : Fin n) (x : Fin n → ℝ), f (x + pt (Pi.single i 1)) = f x
    have t (m) : ∀ x, f (x + pt m) = f x := by
      induction m using Pi.single_induction with
      --> ⊢ ∀ (x : Fin n → ℝ), f (x + pt 0) = f x
      | zero => simp [p0]
      --> a b : Fin n → ℕ;  ha : ∀ (x : Fin n → ℝ), f (x + pt a) = f x
      --> hb : ∀ (x : Fin n → ℝ), f (x + pt b) = f x  ⊢ ∀ (x : Fin n → ℝ), f (x + pt (a + b)) = f x
      | add a b ha hb => intro x; rw [pa, ← add_assoc, hb, ha]
      | single i m =>
        --> i : Fin n;  m : ℕ  ⊢ ∀ (x : Fin n → ℝ), f (x + pt (Pi.single i m)) = f x
        induction m with
        --> ⊢ ∀ (x : Fin n → ℝ), f (x + pt (Pi.single i 0)) = f x
        | zero => simp [p0]
        --> a : ∀ (x : Fin n → ℝ), f (x + pt (Pi.single i m)) = f x
        --> ⊢ ∀ (x : Fin n → ℝ), f (x + pt (Pi.single i (m + 1))) = f x
        | succ m a => intro x; rw [Pi.single_add, pa, ← add_assoc, s, a]
    obtain ⟨P, e⟩ : ∃ P : MvPolynomial (Fin n) ℝ, ∀ x, f x = P.eval x := by
      clear * - h; generalize d + 1 = d at h
      --> h : IsP d f
      induction h with
      --> c : ℝ  ⊢ ∃ P, ∀ (x : Fin n → ℝ), (fun x => c) x = (MvPolynomial.eval x) P
      | const _ c => exact ⟨.C c, by simp⟩
      --> a✝¹ : IsP d✝ f✝;  a✝ : IsP d✝ g✝;  a : ∃ P, ∀ (x : Fin n → ℝ), f✝ x = (MvPolynomial.eval x) P
      --> b : ∃ P, ∀ (x : Fin n → ℝ), g✝ x = (MvPolynomial.eval x) P
      --> ⊢ ∃ P, ∀ (x : Fin n → ℝ), (fun x => f✝ x + g✝ x) x = (MvPolynomial.eval x) P
      | add _ _ a b => obtain ⟨P, a⟩ := a; obtain ⟨Q, b⟩ := b; /-> P : MvPolynomial (Fin n) ℝ;  a : ∀ (x : Fin n → ℝ), f✝ x = (MvPolynomial.eval x) P;  Q : MvPolynomial (Fin n) ℝ;  b : ∀ (x : Fin n → ℝ), g✝ x = (MvPolynomial.eval x) Q -/ exact ⟨P + Q, by simp [a, b]⟩
      --> i : Fin n;  a✝ : IsP d✝ f✝;  a : ∃ P, ∀ (x : Fin n → ℝ), f✝ x = (MvPolynomial.eval x) P
      --> ⊢ ∃ P, ∀ (x : Fin n → ℝ), (fun x => x i * f✝ x) x = (MvPolynomial.eval x) P
      | step i _ a => obtain ⟨P, a⟩ := a; /-> P : MvPolynomial (Fin n) ℝ;  a : ∀ (x : Fin n → ℝ), f✝ x = (MvPolynomial.eval x) P -/ exact ⟨.X i * P, by simp [a]⟩
    have : P = 0 := MvPolynomial.funext_set (fun _ => Set.range (Nat.cast : ℕ → ℝ))
      (fun _ => Set.infinite_range_of_injective Nat.cast_injective) fun y hy => by
        --> y : Fin n → ℝ;  hy : y ∈ Set.univ.pi fun x => Set.range Nat.cast
        --> ⊢ (MvPolynomial.eval y) P = (MvPolynomial.eval y) 0
        choose m hm using fun i => hy i trivial
        --> m : Fin n → ℕ;  hm : ∀ (i : Fin n), ↑(m i) = y i
        rw [← e, ← funext hm, map_zero, ← z 0 (by simp), ← t m (pt 0), p0, zero_add]; /-> ⊢ (f fun x => ↑(m x)) = f (pt m) -/ rfl
    simp [e, this]

/-- A polynomial of degree at most `d` whose coefficients have absolute sum at most `C`. -/
inductive Hull : ℕ → ℝ → ((Fin n → ℝ) → ℝ) → Prop
  | const (d : ℕ) {c C : ℝ} : |c| ≤ C → Hull d C fun _ => c
  | add {d : ℕ} {C D : ℝ} {f g : (Fin n → ℝ) → ℝ} : Hull d C f → Hull d D g → Hull d (C + D) fun x => f x + g x
  | step {d : ℕ} {C : ℝ} {f : (Fin n → ℝ) → ℝ} (i) : Hull d C f → Hull (d + 1) C fun x => x i * f x
variable {C D : ℝ}
lemma Hull.congr (h : Hull d C f) (e : ∀ x, g x = f x) (k : D = C) : Hull d D g := by rwa [funext e, k]
lemma Hull.isP (h : Hull d C f) : IsP d f := by
  induction h with
  --> a✝ : |c✝| ≤ C✝  ⊢ IsP d✝ fun x => c✝
  | const => exact .const ..
  --> a✝¹ : Hull d✝ C✝ f✝;  a✝ : Hull d✝ D✝ g✝;  a : IsP d✝ f✝;  b : IsP d✝ g✝
  --> ⊢ IsP d✝ fun x => f✝ x + g✝ x
  | add _ _ a b => exact a.add b
  --> i : Fin n;  a✝ : Hull d✝ C✝ f✝;  a : IsP d✝ f✝  ⊢ IsP (d✝ + 1) fun x => x i * f✝ x
  | step i _ a => exact a.step i
lemma Hull.succ (h : Hull d C f) : Hull (d + 1) C f := by
  induction h with
  --> a : |c✝| ≤ C✝  ⊢ Hull (d✝ + 1) C✝ fun x => c✝
  | const _ a => exact .const _ a
  --> a✝¹ : Hull d✝ C✝ f✝;  a✝ : Hull d✝ D✝ g✝;  a : Hull (d✝ + 1) C✝ f✝;  b : Hull (d✝ + 1) D✝ g✝
  --> ⊢ Hull (d✝ + 1) (C✝ + D✝) fun x => f✝ x + g✝ x
  | add _ _ a b => exact a.add b
  --> i : Fin n;  a✝ : Hull d✝ C✝ f✝;  a : Hull (d✝ + 1) C✝ f✝  ⊢ Hull (d✝ + 1 + 1) C✝ fun x => x i * f✝ x
  | step i _ a => exact a.step i
lemma Hull.smul (h : Hull d C f) {c : ℝ} (k : |c| ≤ D) : Hull d (D * C) fun x => c * f x := by
  induction h with
  --> a : |c✝| ≤ C✝  ⊢ Hull d✝ (D * C✝) fun x => c * (fun x => c✝) x
  | const _ a => exact .const _ (abs_mul_le' k a)
  --> a✝¹ : Hull d✝ C✝ f✝;  a✝ : Hull d✝ D✝ g✝;  a : Hull d✝ (D * C✝) fun x => c * f✝ x
  --> b : Hull d✝ (D * D✝) fun x => c * g✝ x
  --> ⊢ Hull d✝ (D * (C✝ + D✝)) fun x => c * (fun x => f✝ x + g✝ x) x
  | add _ _ a b => exact (a.add b).congr (fun _ => by ring) (by ring)
  --> i : Fin n;  a✝ : Hull d✝ C✝ f✝;  a : Hull d✝ (D * C✝) fun x => c * f✝ x
  --> ⊢ Hull (d✝ + 1) (D * C✝) fun x => c * (fun x => x i * f✝ x) x
  | step i _ a => exact (a.step i).congr (fun _ => by ring) rfl
lemma Hull.sum (s : Finset (Fin n)) {f : Fin n → (Fin n → ℝ) → ℝ} {C : Fin n → ℝ} (h : ∀ i, Hull d (C i) (f i)) :
    Hull d (∑ i ∈ s, C i) fun x => ∑ i ∈ s, f i x := by
  induction s using Finset.induction with
  --> ⊢ Hull d (∑ i ∈ ∅, C i) fun x => ∑ i ∈ ∅, f i x
  | empty => exact .const (c := 0) _ (by simp)
  --> a : Fin n;  ha : a ∉ s;  ih : Hull d (∑ i ∈ s, C i) fun x => ∑ i ∈ s, f i x
  --> ⊢ Hull d (∑ i ∈ insert a s, C i) fun x => ∑ i ∈ insert a s, f i x
  | insert a s ha ih => exact ((h a).add ih).congr (by simp [ha]) (by simp [ha])
lemma Hull.mono (h : Hull d C f) (k : C ≤ D) : Hull d D f := (h.add (.const (c := 0) (C := D - C) d (by simpa))).congr (by simp) (by simp)
def lebesgue (n M d : ℕ) : ℝ := ∏ k ∈ range d, (1 + ((2 * (n + M) : ℕ) : ℝ) / (k + 1 : ℕ))

/-- Neville's scheme. -/
lemma interpolate {M : ℕ} {δ : ℝ} (z : ∀ m, ∑ i, m i ≤ M → |f (pt m)| ≤ δ) (d : ℕ) (b : Fin n → ℕ) (e : ∑ i, b i + d ≤ M) :
    ∃ g, Hull d (lebesgue n M d * δ) g ∧ ∀ m, b ≤ m → ∑ i, m i ≤ ∑ i, b i + d → g (pt m) = f (pt m) := by
  induction d generalizing b with
  | zero =>
    --> e : ∑ i, b i + 0 ≤ M
    --> ⊢ ∃ g, Hull 0 (lebesgue n M 0 * δ) g ∧ ∀ (m : Fin n → ℕ), b ≤ m → ∑ i, m i ≤ ∑ i, b i + 0 → g (pt m) = f (pt m)
    refine ⟨fun _ => f (pt b), .const _ (by simpa [lebesgue] using z b e), fun m h k => ?_⟩
    --> m : Fin n → ℕ;  h : b ≤ m;  k : ∑ i, m i ≤ ∑ i, b i + 0  ⊢ (fun x => f (pt b)) (pt m) = f (pt m)
    rw [funext fun i => (sum_eq_sum_iff_of_le fun i _ => h i).1 (le_antisymm (sum_le_sum fun i _ => h i) k) i (mem_univ i)]
  | succ d ih =>
    --> ih : ∀ (b : Fin n → ℕ), ∑ i, b i + d ≤ M → ∃ g, Hull d (lebesgue n M d * δ) g ∧ ∀ (m : Fin n → ℕ), b ≤ m → ∑ i, m i ≤ ∑ i, b i + d → g (pt m) = f (pt m)
    --> e : ∑ i, b i + (d + 1) ≤ M
    --> ⊢ ∃ g, Hull (d + 1) (lebesgue n M (d + 1) * δ) g ∧ ∀ (m : Fin n → ℕ), b ≤ m → ∑ i, m i ≤ ∑ i, b i + (d + 1) → g (pt m) = f (pt m)
    obtain ⟨g, hg, eg⟩ := ih b (by omega)
    --> g : (Fin n → ℝ) → ℝ;  hg : Hull d (lebesgue n M d * δ) g
    --> eg : ∀ (m : Fin n → ℕ), b ≤ m → ∑ i, m i ≤ ∑ i, b i + d → g (pt m) = f (pt m)
    choose h hh eh using fun i => ih (b + Pi.single i 1) (by simp [sum_add_distrib]; /-> i : Fin n  ⊢ ∑ x, b x + 1 + d ≤ M -/ omega)
    --> h : Fin n → (Fin n → ℝ) → ℝ;  hh : ∀ (i : Fin n), Hull d (lebesgue n M d * δ) (h i)
    --> eh : ∀ (i : Fin n) (m : Fin n → ℕ), b + Pi.single i 1 ≤ m → ∑ i, m i ≤ ∑ i_1, (b + Pi.single i 1) i_1 + d → h i (pt m) = f (pt m)
    have a (i) := ((hh i).add (hg.smul (c := -1) (D := 1) (by simp))).smul (c := (d + 1 : ℝ)⁻¹) (D := (d + 1 : ℝ)⁻¹)
      (by rw [abs_of_pos (by positivity)])
    --> a : ∀ (i : Fin n), Hull d ((↑d + 1)⁻¹ * (lebesgue n M d * δ + 1 * (lebesgue n M d * δ))) fun x => (↑d + 1)⁻¹ * (h i x + -1 * g x)
    have c (i) := ((a i).step i).add ((a i).smul (c := -b i) (D := b i) (by simp)).succ
    --> c : ∀ (i : Fin n), Hull (d + 1) ((↑d + 1)⁻¹ * (lebesgue n M d * δ + 1 * (lebesgue n M d * δ)) + ↑(b i) * ((↑d + 1)⁻¹ * (lebesgue n M d * δ + 1 * (lebesgue n M d * δ)))) fun x => x i * ((↑d + 1)⁻¹ * (h i x + -1 * g x)) + -↑(b i) * ((↑d + 1)⁻¹ * (h i x + -1 * g x))
    refine ⟨_, (hg.succ.add (Hull.sum univ c)).mono ?_, fun m l k => ?_⟩
    --> ⊢ lebesgue n M d * δ + ∑ i, ((↑d + 1)⁻¹ * (lebesgue n M d * δ + 1 * (lebesgue n M d * δ)) + ↑(b i) * ((↑d + 1)⁻¹ * (lebesgue n M d * δ + 1 * (lebesgue n M d * δ)))) ≤ lebesgue n M (d + 1) * δ
    · have := (abs_nonneg _).trans (z 0 (by simp))
      --> this : 0 ≤ δ
      have := mul_le_mul_of_nonneg_right (show ∑ i, (b i : ℝ) ≤ M by norm_cast; omega) (show 0 ≤ (d + 1 : ℝ)⁻¹ * lebesgue n M d * δ by unfold lebesgue; /-> ⊢ 0 ≤ ((↑d + 1)⁻¹ * ∏ k ∈ range d, (1 + ↑(2 * (n + M)) / ↑(k + 1))) * δ -/ positivity)
      --> this : (∑ i, ↑(b i)) * ((↑d + 1)⁻¹ * lebesgue n M d * δ) ≤ ↑M * ((↑d + 1)⁻¹ * lebesgue n M d * δ)
      rw [show lebesgue n M (d + 1) = lebesgue n M d * _ from prod_range_succ .., sum_add_distrib, ← sum_mul _ fun i => (b i : ℝ), sum_const, card_fin, nsmul_eq_mul]
      --> ⊢ lebesgue n M d * δ + (↑n * … + (∑ i, ↑(b i)) * ((↑d + 1)⁻¹ * (lebesgue n M d * δ + 1 * (lebesgue n M d * δ)))) ≤ lebesgue n M d * (1 + ↑(2 * (n + M)) / ↑(d + 1)) * δ
      push_cast; /-> ⊢ … ≤ lebesgue n M d * (1 + 2 * (↑n + ↑M) / (↑d + 1)) * δ -/ linear_combination 2 * this
    --> m : Fin n → ℕ;  l : b ≤ m;  k : ∑ i, m i ≤ ∑ i, b i + (d + 1)
    --> ⊢ g (pt m) + ∑ i, (pt m i * ((↑d + 1)⁻¹ * (h i (pt m) + -1 * g (pt m))) + -↑(b i) * ((↑d + 1)⁻¹ * (h i (pt m) + -1 * g (pt m)))) = f (pt m)
    rw [sum_congr rfl (g := fun i => (m i - b i : ℝ) * ((f (pt m) - g (pt m)) / (d + 1))), ← sum_mul, sum_sub_distrib]
    --> ⊢ g (pt m) + (∑ x, ↑(m x) - ∑ x, ↑(b x)) * ((f (pt m) - g (pt m)) / (↑d + 1)) = f (pt m)
    · by_cases t : ∑ i, m i ≤ ∑ i, b i + d
      --> t : ∑ i, m i ≤ ∑ i, b i + d
      · simp [eg m l t]
      --> t : ¬∑ i, m i ≤ ∑ i, b i + d
      · rw [← Nat.cast_sum, show ∑ i, m i = ∑ i, b i + (d + 1) by omega]; push_cast; field_simp; /-> ⊢ g (pt m) * (↑d + 1) + (∑ x, ↑(b x) + (↑d + 1) - ∑ x, ↑(b x)) * (f (pt m) - g (pt m)) = (↑d + 1) * f (pt m) -/ ring
    --> ⊢ ∀ x ∈ univ, pt m x * ((↑d + 1)⁻¹ * (h x (pt m) + -1 * g (pt m))) + -↑(b x) * ((↑d + 1)⁻¹ * (h x (pt m) + -1 * g (pt m))) = (↑(m x) - ↑(b x)) * ((f (pt m) - g (pt m)) / (↑d + 1))
    · intro i _
      --> i : Fin n;  a✝ : i ∈ univ
      --> ⊢ pt m i * ((↑d + 1)⁻¹ * (h i (pt m) + -1 * g (pt m))) + -↑(b i) * ((↑d + 1)⁻¹ * (h i (pt m) + -1 * g (pt m))) = (↑(m i) - ↑(b i)) * ((f (pt m) - g (pt m)) / (↑d + 1))
      by_cases t : m i = b i
      --> t : m i = b i
      · simp only [pt, t]; /-> ⊢ ↑(b i) * … + … = (↑(b i) - ↑(b i)) * ((f (pt m) - g (pt m)) / (↑d + 1)) -/ ring
      --> t : ¬m i = b i
      · rw [eh i m (fun j => by have : b j ≤ m j := l j; simp [Pi.single_apply]; grind) (by simp [sum_add_distrib]; /-> ⊢ ∑ i, m i ≤ ∑ x, b x + 1 + d -/ omega)]
        --> ⊢ pt m i * ((↑d + 1)⁻¹ * (f (pt m) + -1 * g (pt m))) + -↑(b i) * ((↑d + 1)⁻¹ * (f (pt m) + -1 * g (pt m))) = …
        simp only [pt]; /-> ⊢ ↑(m i) * … + … = … -/ ring

theorem IsP.hull {δ : ℝ} (h : IsP d f) (z : ∀ m, ∑ i, m i ≤ d → |f (pt m)| ≤ δ) : Hull d (lebesgue n d d * δ) f := by
  obtain ⟨g, hg, e⟩ := interpolate z d 0 (by simp)
  --> g : (Fin n → ℝ) → ℝ;  hg : Hull d (lebesgue n d d * δ) g
  --> e : ∀ (m : Fin n → ℕ), 0 ≤ m → ∑ i, m i ≤ ∑ i, 0 i + d → g (pt m) = f (pt m)
  exact hg.congr (fun x => sub_eq_zero.1 ((h.sub hg.isP).vanish (fun m k => by rw [e m (fun _ => Nat.zero_le _) (by simpa), sub_self]) x)) rfl

def p3 (c : ℕ → ℕ → ℕ → ℝ) (d : ℕ) (x y z : ℝ) : ℝ :=
  ∑ i ∈ range (d + 1), x ^ i * ∑ j ∈ range (d + 1 - i), y ^ j * ∑ k ∈ range (d + 1 - i - j), z ^ k * c i j k
def p4 (c : ℕ → ℕ → ℕ → ℕ → ℝ) (d : ℕ) (x y z g : ℝ) : ℝ :=
  p3 (fun i j k => ∑ l ∈ range (d + 1 - i - j - k), g ^ l * c i j k l) d x y z

variable {x y z : (Fin n → ℝ) → ℝ}
lemma IsP.horner (hx : IsP 1 x) {m} {f : ℕ → (Fin n → ℝ) → ℝ} (h : ∀ i < m, IsP (d - i) (f i)) (e : m ≤ d + 1 := by omega) :
    IsP d fun v => ∑ i ∈ range m, x v ^ i * f i v := .sum fun i k => (hx.pow i).mul (h i k)
lemma IsP.p3 (hx : IsP 1 x) (hy : IsP 1 y) (hz : IsP 1 z) {c} : IsP d fun v => p3 c d (x v) (y v) (z v) :=
  hx.horner fun _ _ => hy.horner fun _ _ => hz.horner fun _ _ => .const ..
lemma IsP.p4' (hx : IsP 1 x) (hy : IsP 1 y) (hz : IsP 1 z) (hg : IsP 1 g) {c : (Fin n → ℝ) → ℕ → ℕ → ℕ → ℕ → ℝ}
    (h : ∀ i j k l, IsP (d - i - j - k - l) (c · i j k l)) : IsP d fun v => p4 (c v) d (x v) (y v) (z v) (g v) :=
  hx.horner fun _ _ => hy.horner fun _ _ => hz.horner fun _ _ => hg.horner fun _ _ => h ..
lemma IsP.p4 (hx : IsP 1 x) (hy : IsP 1 y) (hz : IsP 1 z) (hg : IsP 1 g) {c} : IsP d fun v => p4 c d (x v) (y v) (z v) (g v) :=
  hx.p4' hy hz hg fun _ _ _ _ => .const ..

/-- Takes apart a linear combination. -/
macro "lin" : tactic => `(tactic| repeat' with_reducible first
  | assumption | exact IsP.const _ _ | exact IsP.var _ | apply IsP.add | apply IsP.sub | apply IsP.neg | apply IsP.smul | apply IsP.div)

end EP
end

/-! ## Gaussian moments of two linear forms (generated by wick.py) -/
noncomputable section
namespace EP
open Finset
def lc (L k : ℕ) : ℝ := (-1) ^ k * (L.choose k : ℝ) * ((2 * L - 2 * k).choose L : ℝ)
def leg (L : ℕ) (d ab : ℝ) : ℝ := ∑ k ∈ range (L / 2 + 1), lc L k * d ^ (L - 2 * k) * ab ^ k
macro "binomial" : tactic => `(tactic| (rw [Nat.choose_eq_descFactorial_div_factorial]; decide +kernel))
def rho (D n : ℕ) : ℝ := ∏ h ∈ range n, ((D + 3 + 2 * h : ℕ) : ℝ)
def odds (n : ℕ) : ℝ := ∏ h ∈ range n, ((2 * h + 1 : ℕ) : ℝ)
structure Wick (W : ℕ → ℕ → ℝ) (d A B : ℝ) : Prop where
  zero : W 0 0 = 1
  left : ∀ i j, W (i + 1) j = i * A * W (i - 1) j + j * d * W i (j - 1)
  right : ∀ i j, W i (j + 1) = i * d * W (i - 1) j + j * B * W i (j - 1)
def Orth (W : ℕ → ℕ → ℝ) (d A B : ℝ) (L K : ℕ) : Prop :=
  ∑ k ∈ range (L / 2 + 1), ∑ l ∈ range (K / 2 + 1), lc L k * lc K l * A ^ k * B ^ l *
    (rho (L - 2 * k + (K - 2 * l)) (k + l) * W (L - 2 * k) (K - 2 * l)) = if L = K then 2 ^ L * odds L * leg L d (A * B) else 0

lemma lc0_0 : lc 0 0 = 1 := by
  simp only [lc, show Nat.choose 0 0 = 1 by binomial, show Nat.choose (2 * 0 - 2 * 0) 0 = 1 by binomial] <;> norm_num
lemma lc1_0 : lc 1 0 = 2 := …  -- left out, as it's much like another proof
lemma lc2_0 : lc 2 0 = 6 := …  -- left out, as it's much like another proof
lemma lc2_1 : lc 2 1 = -2 := by
  simp only [lc, show Nat.choose 2 1 = 2 by binomial, show Nat.choose (2 * 2 - 2 * 1) 2 = 1 by binomial] <;> norm_num

-- Left out here: 60 repetitive declarations (lc3_0, lc3_1, lc4_0, …, lc14_7).
macro "unroll" : tactic => `(tactic| simp only [Orth, leg, rho, odds, Nat.reduceDiv, Nat.reduceAdd, Nat.reduceMul, Nat.reduceSub, Nat.reduceEqDiff,
  if_true, if_false, sum_range_succ, sum_range_zero, prod_range_succ, prod_range_zero,
  lc0_0, lc1_0, lc2_0, lc2_1, lc3_0, lc3_1, lc4_0, lc4_1, lc4_2, lc5_0, lc5_1, lc5_2, lc6_0, lc6_1, lc6_2, lc6_3, lc7_0, lc7_1, lc7_2, lc7_3, lc8_0, lc8_1, lc8_2, lc8_3, lc8_4, lc9_0, lc9_1, lc9_2, lc9_3, lc9_4, lc10_0, lc10_1, lc10_2, lc10_3, lc10_4, lc10_5, lc11_0, lc11_1, lc11_2, lc11_3, lc11_4, lc11_5, lc12_0, lc12_1, lc12_2, lc12_3, lc12_4, lc12_5, lc12_6, lc13_0, lc13_1, lc13_2, lc13_3, lc13_4, lc13_5, lc13_6, lc14_0, lc14_1, lc14_2, lc14_3, lc14_4, lc14_5, lc14_6, lc14_7])
namespace Wick
variable {W : ℕ → ℕ → ℝ} {d A B : ℝ} (h : Wick W d A B)
include h
lemma m0_0 : W 0 0 = 1 * d ^ 0 * A ^ 0 * B ^ 0 := by simp [h.zero]
lemma o0_0 : Orth W d A B 0 0 := by
  unroll; simp only [h.m0_0]; /-> ⊢ 0 + (0 + 1 * 1 * A ^ 0 * B ^ 0 * (1 * (1 * d ^ 0 * A ^ 0 * B ^ 0))) = 2 ^ 0 * 1 * (0 + 1 * d ^ 0 * (A * B) ^ 0) -/ ring
lemma m0_1 : W 0 1 = 0 := by refine (h.right 0 0).trans ?_; simp only [Nat.reduceSub, h.m0_0, h.m0_0]; /-> ⊢ ↑0 * d * (1 * d ^ 0 * A ^ 0 * B ^ 0) + ↑0 * B * (1 * d ^ 0 * A ^ 0 * B ^ 0) = 0 -/ ring
lemma o0_1 : Orth W d A B 0 1 := by
  unroll; simp only [h.m0_1]; ring
lemma m0_2 : W 0 2 = 1 * d ^ 0 * A ^ 0 * B ^ 1 := by refine (h.right 0 1).trans ?_; simp only [Nat.reduceSub, h.m0_1, h.m0_0]; /-> ⊢ ↑0 * d * 0 + ↑1 * B * (1 * d ^ 0 * A ^ 0 * B ^ 0) = 1 * d ^ 0 * A ^ 0 * B ^ 1 -/ ring
lemma o0_2 : Orth W d A B 0 2 := by
  unroll; simp only [h.m0_0, h.m0_2]; /-> ⊢ 0 + (0 + 1 * 6 * A ^ 0 * B ^ 0 * (1 * (1 * d ^ 0 * A ^ 0 * B ^ 1)) + 1 * -2 * A ^ 0 * B ^ 1 * (1 * ↑3 * (1 * d ^ 0 * A ^ 0 * B ^ 0))) = 0 -/ ring
lemma m0_3 : W 0 3 = 0 := by refine (h.right 0 2).trans ?_; simp only [Nat.reduceSub, h.m0_2, h.m0_1]; ring
lemma o0_3 : Orth W d A B 0 3 := by
  unroll; simp only [h.m0_1, h.m0_3]; ring
lemma m0_4 : W 0 4 = 3 * d ^ 0 * A ^ 0 * B ^ 2 := by refine (h.right 0 3).trans ?_; simp only [Nat.reduceSub, h.m0_3, h.m0_2]; ring
lemma o0_4 : Orth W d A B 0 4 := by
  unroll; simp only [h.m0_0, h.m0_2, h.m0_4]; /-> ⊢ 0 + (0 + 1 * 70 * A ^ 0 * B ^ 0 * (1 * (3 * d ^ 0 * A ^ 0 * B ^ 2)) + 1 * -60 * A ^ 0 * B ^ 1 * (1 * ↑5 * (1 * d ^ 0 * A ^ 0 * B ^ 1)) + 1 * 6 * A ^ 0 * B ^ 2 * (1 * ↑3 * ↑5 * (1 * d ^ 0 * A ^ 0 * B ^ 0))) = 0 -/ ring
lemma m0_5 : W 0 5 = 0 := by refine (h.right 0 4).trans ?_; simp only [Nat.reduceSub, h.m0_4, h.m0_3]; ring
lemma o0_5 : Orth W d A B 0 5 := by
  unroll; simp only [h.m0_1, h.m0_3, h.m0_5]; ring
lemma m0_6 : W 0 6 = 15 * d ^ 0 * A ^ 0 * B ^ 3 := by refine (h.right 0 5).trans ?_; simp only [Nat.reduceSub, h.m0_5, h.m0_4]; ring
lemma o0_6 : Orth W d A B 0 6 := by
  unroll; simp only [h.m0_0, h.m0_2, h.m0_4, h.m0_6]; /-> ⊢ 0 + (0 + 1 * 924 * A ^ 0 * B ^ 0 * (1 * (15 * d ^ 0 * A ^ 0 * B ^ 3)) + 1 * -1260 * A ^ 0 * B ^ 1 * (1 * ↑7 * (3 * d ^ 0 * A ^ 0 * B ^ 2)) + 1 * 420 * A ^ 0 * B ^ 2 * (1 * ↑5 * ↑7 * (1 * d ^ 0 * A ^ 0 * B ^ 1)) + 1 * -20 * A ^ 0 * B ^ 3 * (1 * ↑3 * ↑5 * ↑7 * (1 * d ^ 0 * A ^ 0 * B ^ 0))) = 0 -/ ring
lemma m0_7 : W 0 7 = 0 := by refine (h.right 0 6).trans ?_; simp only [Nat.reduceSub, h.m0_6, h.m0_5]; ring
lemma o0_7 : Orth W d A B 0 7 := by
  unroll; simp only [h.m0_1, h.m0_3, h.m0_5, h.m0_7]; ring
lemma m1_0 : W 1 0 = 0 := by refine (h.left 0 0).trans ?_; simp only [Nat.reduceSub, h.m0_0, h.m0_0]; /-> ⊢ ↑0 * A * (1 * d ^ 0 * A ^ 0 * B ^ 0) + ↑0 * d * (1 * d ^ 0 * A ^ 0 * B ^ 0) = 0 -/ ring
lemma o1_0 : Orth W d A B 1 0 := by
  unroll; simp only [h.m1_0]; ring
lemma m1_1 : W 1 1 = 1 * d ^ 1 * A ^ 0 * B ^ 0 := by refine (h.left 0 1).trans ?_; simp only [Nat.reduceSub, h.m0_1, h.m0_0]; /-> ⊢ ↑0 * A * 0 + ↑1 * d * (1 * d ^ 0 * A ^ 0 * B ^ 0) = 1 * d ^ 1 * A ^ 0 * B ^ 0 -/ ring

-- Left out here: 17 repetitive declarations (o1_1, m1_2, o1_2, …, o2_1).
lemma m2_2 : W 2 2 = 1 * d ^ 0 * A ^ 1 * B ^ 1 + 2 * d ^ 2 * A ^ 0 * B ^ 0 := by refine (h.left 1 2).trans ?_; simp only [Nat.reduceSub, h.m0_2, h.m1_1]; /-> ⊢ ↑1 * A * (1 * d ^ 0 * A ^ 0 * B ^ 1) + ↑2 * d * (1 * d ^ 1 * A ^ 0 * B ^ 0) = … -/ ring
lemma o2_2 : Orth W d A B 2 2 := by
  unroll; simp only [h.m0_0, h.m0_2, h.m2_0, h.m2_2]; ring
lemma m2_3 : W 2 3 = 0 := by refine (h.left 1 3).trans ?_; simp only [Nat.reduceSub, h.m0_3, h.m1_2]; ring
lemma o2_3 : Orth W d A B 2 3 := by
  unroll; simp only [h.m0_1, h.m0_3, h.m2_1, h.m2_3]; ring
lemma m2_4 : W 2 4 = 3 * d ^ 0 * A ^ 1 * B ^ 2 + 12 * d ^ 2 * A ^ 0 * B ^ 1 := by refine (h.left 1 4).trans ?_; simp only [Nat.reduceSub, h.m0_4, h.m1_3]; ring
lemma o2_4 : Orth W d A B 2 4 := by
  unroll; simp only [h.m0_0, h.m0_2, h.m0_4, h.m2_0, h.m2_2, h.m2_4]; ring
lemma m2_5 : W 2 5 = 0 := by refine (h.left 1 5).trans ?_; simp only [Nat.reduceSub, h.m0_5, h.m1_4]; ring
lemma o2_5 : Orth W d A B 2 5 := by
  unroll; simp only [h.m0_1, h.m0_3, h.m0_5, h.m2_1, h.m2_3, h.m2_5]; ring
lemma m2_6 : W 2 6 = 15 * d ^ 0 * A ^ 1 * B ^ 3 + 90 * d ^ 2 * A ^ 0 * B ^ 2 := by refine (h.left 1 6).trans ?_; simp only [Nat.reduceSub, h.m0_6, h.m1_5]; ring
lemma o2_6 : Orth W d A B 2 6 := by
  unroll; simp only [h.m0_0, h.m0_2, h.m0_4, h.m0_6, h.m2_0, h.m2_2, h.m2_4, h.m2_6]; ring

-- Left out here: 26 repetitive declarations (m2_7, o2_7, m3_0, …, o4_3).
lemma m4_4 : W 4 4 = 9 * d ^ 0 * A ^ 2 * B ^ 2 + 72 * d ^ 2 * A ^ 1 * B ^ 1 + 24 * d ^ 4 * A ^ 0 * B ^ 0 := by refine (h.left 3 4).trans ?_; simp only [Nat.reduceSub, h.m2_4, h.m3_3]; /-> ⊢ ↑3 * A * (3 * d ^ 0 * A ^ 1 * B ^ 2 + 12 * d ^ 2 * A ^ 0 * B ^ 1) + ↑4 * d * (9 * d ^ 1 * A ^ 1 * B ^ 1 + 6 * d ^ 3 * A ^ 0 * B ^ 0) = … -/ ring
lemma o4_4 : Orth W d A B 4 4 := by
  unroll; simp only [h.m0_0, h.m0_2, h.m0_4, h.m2_0, h.m2_2, h.m2_4, h.m4_0, h.m4_2, h.m4_4]; ring
lemma m4_5 : W 4 5 = 0 := by refine (h.left 3 5).trans ?_; simp only [Nat.reduceSub, h.m2_5, h.m3_4]; ring
lemma o4_5 : Orth W d A B 4 5 := …  -- left out, as it's much like another proof
lemma m4_6 : W 4 6 = 45 * d ^ 0 * A ^ 2 * B ^ 3 + 540 * d ^ 2 * A ^ 1 * B ^ 2 + 360 * d ^ 4 * A ^ 0 * B ^ 1 := by refine (h.left 3 6).trans ?_; simp only [Nat.reduceSub, h.m2_6, h.m3_5]; ring
lemma o4_6 : Orth W d A B 4 6 := by
  unroll; simp only [h.m0_0, h.m0_2, h.m0_4, h.m0_6, h.m2_0, h.m2_2, h.m2_4, h.m2_6, h.m4_0, h.m4_2, h.m4_4, h.m4_6]; ring

-- Left out here: 30 repetitive declarations (m4_7, o4_7, m5_0, …, o6_5).
lemma m6_6 : W 6 6 = 225 * d ^ 0 * A ^ 3 * B ^ 3 + 4050 * d ^ 2 * A ^ 2 * B ^ 2 + 5400 * d ^ 4 * A ^ 1 * B ^ 1 + 720 * d ^ 6 * A ^ 0 * B ^ 0 := by refine (h.left 5 6).trans ?_; simp only [Nat.reduceSub, h.m4_6, h.m5_5]; /-> ⊢ ↑5 * A * (45 * d ^ 0 * A ^ 2 * B ^ 3 + 540 * d ^ 2 * A ^ 1 * B ^ 2 + 360 * d ^ 4 * A ^ 0 * B ^ 1) + ↑6 * d * (225 * d ^ 1 * A ^ 2 * B ^ 2 + 600 * d ^ 3 * A ^ 1 * B ^ 1 + 120 * d ^ 5 * A ^ 0 * B ^ 0) = … -/ ring
lemma o6_6 : Orth W d A B 6 6 := by
  unroll; simp only [h.m0_0, h.m0_2, h.m0_4, h.m0_6, h.m2_0, h.m2_2, h.m2_4, h.m2_6, h.m4_0, h.m4_2, h.m4_4, h.m4_6, h.m6_0, h.m6_2, h.m6_4, h.m6_6]; ring

-- Left out here: 26 repetitive declarations (m6_7, o6_7, m7_0, …, m8_6).
lemma m8_8 : W 8 8 = 11025 * d ^ 0 * A ^ 4 * B ^ 4 + 352800 * d ^ 2 * A ^ 3 * B ^ 3 + 1058400 * d ^ 4 * A ^ 2 * B ^ 2 + 564480 * d ^ 6 * A ^ 1 * B ^ 1 + 40320 * d ^ 8 * A ^ 0 * B ^ 0 := by refine (h.left 7 8).trans ?_; simp only [Nat.reduceSub, h.m6_8, h.m7_7]; /-> ⊢ ↑7 * A * (1575 * d ^ 0 * A ^ 3 * B ^ 4 + 37800 * d ^ 2 * A ^ 2 * B ^ 3 + 75600 * d ^ 4 * A ^ 1 * B ^ 2 + 20160 * d ^ 6 * A ^ 0 * B ^ 1) + ↑8 * d * (11025 * d ^ 1 * A ^ 3 * B ^ 3 + 66150 * d ^ 3 * A ^ 2 * B ^ 2 + 52920 * d ^ 5 * A ^ 1 * B ^ 1 + 5040 * d ^ 7 * A ^ 0 * B ^ 0) = … -/ ring
lemma o8_8 : Orth W d A B 8 8 := by
  unroll; simp only [h.m0_0, h.m0_2, h.m0_4, h.m0_6, h.m0_8, h.m2_0, h.m2_2, h.m2_4, h.m2_6, h.m2_8, h.m4_0, h.m4_2, h.m4_4, h.m4_6, h.m4_8, h.m6_0, h.m6_2, h.m6_4, h.m6_6, h.m6_8, h.m8_0, h.m8_2, h.m8_4, h.m8_6, h.m8_8]; ring

-- Left out here: 22 repetitive declarations (m0_9, m1_9, m3_9, …, m10_8).
lemma m10_10 : W 10 10 = 893025 * d ^ 0 * A ^ 5 * B ^ 5 + 44651250 * d ^ 2 * A ^ 4 * B ^ 4 + 238140000 * d ^ 4 * A ^ 3 * B ^ 3 + 285768000 * d ^ 6 * A ^ 2 * B ^ 2 + 81648000 * d ^ 8 * A ^ 1 * B ^ 1 + 3628800 * d ^ 10 * A ^ 0 * B ^ 0 := by refine (h.left 9 10).trans ?_; simp only [Nat.reduceSub, h.m8_10, h.m9_9]; /-> ⊢ ↑9 * A * (99225 * d ^ 0 * A ^ 4 * B ^ 5 + 3969000 * d ^ 2 * A ^ 3 * B ^ 4 + 15876000 * d ^ 4 * A ^ 2 * B ^ 3 + 12700800 * d ^ 6 * A ^ 1 * B ^ 2 + 1814400 * d ^ 8 * A ^ 0 * B ^ 1) + ↑10 * d * (893025 * d ^ 1 * A ^ 4 * B ^ 4 + 9525600 * d ^ 3 * A ^ 3 * B ^ 3 + 17146080 * d ^ 5 * A ^ 2 * B ^ 2 + 6531840 * d ^ 7 * A ^ 1 * B ^ 1 + 362880 * d ^ 9 * A ^ 0 * B ^ 0) = … -/ ring
lemma o10_10 : Orth W d A B 10 10 := by
  unroll; simp only [h.m0_0, h.m0_2, h.m0_4, h.m0_6, h.m0_8, h.m0_10, h.m2_0, h.m2_2, h.m2_4, h.m2_6, h.m2_8, h.m2_10, h.m4_0, h.m4_2, h.m4_4, h.m4_6, h.m4_8, h.m4_10, h.m6_0, h.m6_2, h.m6_4, h.m6_6, h.m6_8, h.m6_10, h.m8_0, h.m8_2, h.m8_4, h.m8_6, h.m8_8, h.m8_10, h.m10_0, h.m10_2, h.m10_4, h.m10_6, h.m10_8, h.m10_10]; ring

-- Left out here: 26 repetitive declarations (m0_11, m1_11, m3_11, …, m12_10).
lemma m12_12 : W 12 12 = 108056025 * d ^ 0 * A ^ 6 * B ^ 6 + 7780033800 * d ^ 2 * A ^ 5 * B ^ 5 + 64833615000 * d ^ 4 * A ^ 4 * B ^ 4 + 138311712000 * d ^ 6 * A ^ 3 * B ^ 3 + 88914672000 * d ^ 8 * A ^ 2 * B ^ 2 + 15807052800 * d ^ 10 * A ^ 1 * B ^ 1 + 479001600 * d ^ 12 * A ^ 0 * B ^ 0 := by refine (h.left 11 12).trans ?_; simp only [Nat.reduceSub, h.m10_12, h.m11_11]; ring
lemma o12_12 : Orth W d A B 12 12 := by
  unroll; simp only [h.m0_0, h.m0_2, h.m0_4, h.m0_6, h.m0_8, h.m0_10, h.m0_12, h.m2_0, h.m2_2, h.m2_4, h.m2_6, h.m2_8, h.m2_10, h.m2_12, h.m4_0, h.m4_2, h.m4_4, h.m4_6, h.m4_8, h.m4_10, h.m4_12, h.m6_0, h.m6_2, h.m6_4, h.m6_6, h.m6_8, h.m6_10, h.m6_12, h.m8_0, h.m8_2, h.m8_4, h.m8_6, h.m8_8, h.m8_10, h.m8_12, h.m10_0, h.m10_2, h.m10_4, h.m10_6, h.m10_8, h.m10_10, h.m10_12, h.m12_0, h.m12_2, h.m12_4, h.m12_6, h.m12_8, h.m12_10, h.m12_12]; ring

-- Left out here: 30 repetitive declarations (m0_13, m1_13, m3_13, …, m14_12).
lemma m14_14 : W 14 14 = 18261468225 * d ^ 0 * A ^ 7 * B ^ 7 + 1789623886050 * d ^ 2 * A ^ 6 * B ^ 6 + 21475486632600 * d ^ 4 * A ^ 5 * B ^ 5 + 71584955442000 * d ^ 6 * A ^ 4 * B ^ 4 + 81811377648000 * d ^ 8 * A ^ 3 * B ^ 3 + 32724551059200 * d ^ 10 * A ^ 2 * B ^ 2 + 3966612249600 * d ^ 12 * A ^ 1 * B ^ 1 + 87178291200 * d ^ 14 * A ^ 0 * B ^ 0 := by refine (h.left 13 14).trans ?_; simp only [Nat.reduceSub, h.m12_14, h.m13_13]; ring
lemma o14_14 : Orth W d A B 14 14 := by
  unroll; simp only [h.m0_0, h.m0_2, h.m0_4, h.m0_6, h.m0_8, h.m0_10, h.m0_12, h.m0_14, h.m2_0, h.m2_2, h.m2_4, h.m2_6, h.m2_8, h.m2_10, h.m2_12, h.m2_14, h.m4_0, h.m4_2, h.m4_4, h.m4_6, h.m4_8, h.m4_10, h.m4_12, h.m4_14, h.m6_0, h.m6_2, h.m6_4, h.m6_6, h.m6_8, h.m6_10, h.m6_12, h.m6_14, h.m8_0, h.m8_2, h.m8_4, h.m8_6, h.m8_8, h.m8_10, h.m8_12, h.m8_14, h.m10_0, h.m10_2, h.m10_4, h.m10_6, h.m10_8, h.m10_10, h.m10_12, h.m10_14, h.m12_0, h.m12_2, h.m12_4, h.m12_6, h.m12_8, h.m12_10, h.m12_12, h.m12_14, h.m14_0, h.m14_2, h.m14_4, h.m14_6, h.m14_8, h.m14_10, h.m14_12, h.m14_14]; ring
lemma orth {L K} (e : L ≤ 7 ∧ K ≤ 7 ∨ K = L ∧ L ≤ 14) : Orth W d A B L K := by
  obtain ⟨a, b⟩ | ⟨rfl, b⟩ := e
  --> a : L ≤ 7;  b : K ≤ 7
  · interval_cases L <;> interval_cases K
    --> a b : 0 ≤ 7  ⊢ Orth W d A B 0 0
    exacts [h.o0_0, h.o0_1, h.o0_2, h.o0_3, h.o0_4, h.o0_5, h.o0_6, h.o0_7, h.o1_0, h.o1_1, h.o1_2, h.o1_3, h.o1_4, h.o1_5, h.o1_6, h.o1_7, h.o2_0, h.o2_1, h.o2_2, h.o2_3, h.o2_4, h.o2_5, h.o2_6, h.o2_7, h.o3_0, h.o3_1, h.o3_2, h.o3_3, h.o3_4, h.o3_5, h.o3_6, h.o3_7, h.o4_0, h.o4_1, h.o4_2, h.o4_3, h.o4_4, h.o4_5, h.o4_6, h.o4_7, h.o5_0, h.o5_1, h.o5_2, h.o5_3, h.o5_4, h.o5_5, h.o5_6, h.o5_7, h.o6_0, h.o6_1, h.o6_2, h.o6_3, h.o6_4, h.o6_5, h.o6_6, h.o6_7, h.o7_0, h.o7_1, h.o7_2, h.o7_3, h.o7_4, h.o7_5, h.o7_6, h.o7_7]
  --> b : K ≤ 14  ⊢ Orth W d A B K K
  · interval_cases K
    --> b : 0 ≤ 14  ⊢ Orth W d A B 0 0
    exacts [h.o0_0, h.o1_1, h.o2_2, h.o3_3, h.o4_4, h.o5_5, h.o6_6, h.o7_7, h.o8_8, h.o9_9, h.o10_10, h.o11_11, h.o12_12, h.o13_13, h.o14_14]
end Wick
end EP
end

/-! ## Gaussian averages -/
noncomputable section
namespace EP
open MeasureTheory Finset
open scoped RealInnerProductSpace

section PG
variable {E F G : Type*} [NormedAddCommGroup E] [NormedAddCommGroup F] [NormedAddCommGroup G]
/-- Continuous, with polynomial growth. -/
@[fun_prop] structure PG (f : E → F) : Prop where
  cont : Continuous f
  le : ∃ C : ℝ, 0 ≤ C ∧ ∃ k : ℕ, ∀ x, ‖f x‖ ≤ C * (1 + ‖x‖) ^ k
lemma PG.of {f : E → F} (h : ∀ x, ‖f x‖ ≤ (1 + ‖x‖) ^ 2) (c : Continuous f := by fun_prop) : PG f := ⟨c, 1, zero_le_one, 2, by simpa⟩
@[fun_prop] lemma PG.id : PG fun x : E => x := .of fun x => by nlinarith [norm_nonneg x]
@[fun_prop] lemma PG.const (c : F) : PG fun _ : E => c := ⟨continuous_const, ‖c‖, norm_nonneg _, 0, by simp⟩
@[fun_prop] lemma PG.comp {f : F → G} {g : E → F} (h : PG f) (k : PG g) : PG fun x => f (g x) := by
  obtain ⟨a, C, c, m, h⟩ := h; obtain ⟨b, D, d, n, k⟩ := k
  --> a : Continuous f;  C : ℝ;  c : 0 ≤ C;  m : ℕ;  h : ∀ (x : F), ‖f x‖ ≤ C * (1 + ‖x‖) ^ m
  --> b : Continuous g;  D : ℝ;  d : 0 ≤ D;  n : ℕ;  k : ∀ (x : E), ‖g x‖ ≤ D * (1 + ‖x‖) ^ n
  refine ⟨a.comp b, C * (1 + D) ^ m, by positivity, n * m, fun x => (h _).trans ?_⟩
  --> x : E  ⊢ C * (1 + ‖g x‖) ^ m ≤ C * (1 + D) ^ m * (1 + ‖x‖) ^ (n * m)
  rw [pow_mul, mul_assoc, ← mul_pow]; gcongr
  --> ⊢ 1 + ‖g x‖ ≤ (1 + D) * (1 + ‖x‖) ^ n
  have : 1 ≤ (1 + ‖x‖) ^ n := one_le_pow₀ (by simp)
  linarith [k x]
@[fun_prop] lemma PG.pair {f : E → F} {g : E → G} (h : PG f) (k : PG g) : PG fun x => (f x, g x) := by
  obtain ⟨a, C, c, m, h⟩ := h; obtain ⟨b, D, d, n, k⟩ := k
  --> a : Continuous f;  C : ℝ;  c : 0 ≤ C;  m : ℕ;  h : ∀ (x : E), ‖f x‖ ≤ C * (1 + ‖x‖) ^ m
  --> b : Continuous g;  D : ℝ;  d : 0 ≤ D;  n : ℕ;  k : ∀ (x : E), ‖g x‖ ≤ D * (1 + ‖x‖) ^ n
  refine ⟨a.prodMk b, C + D, by positivity, m + n, fun x => max_le ((h x).trans ?_) ((k x).trans ?_)⟩ <;> gcongr <;> simp [c, d]
@[fun_prop] lemma PG.fst {f : E → F × G} (h : PG f) : PG fun x => (f x).1 :=
  (PG.of fun x : F × G => (norm_fst_le x).trans (by nlinarith [norm_nonneg x])).comp h
@[fun_prop] lemma PG.snd {f : E → F × G} (h : PG f) : PG fun x => (f x).2 :=
  (PG.of fun x : F × G => (norm_snd_le x).trans (by nlinarith [norm_nonneg x])).comp h
@[fun_prop] lemma PG.add {f g : E → F} (h : PG f) (k : PG g) : PG fun x => f x + g x :=
  (PG.of fun x : F × F => (norm_add_le x.1 x.2).trans (by nlinarith [norm_fst_le x, norm_snd_le x, sq_nonneg ‖x‖])).comp (h.pair k)
lemma norm_pair_le (x : F × G) : ‖x.1‖ * ‖x.2‖ ≤ (1 + ‖x‖) ^ 2 := by
  rw [sq]; /-> ⊢ ‖x.1‖ * ‖x.2‖ ≤ (1 + ‖x‖) * (1 + ‖x‖) -/ gcongr <;> linarith [norm_fst_le x, norm_snd_le x]
@[fun_prop] lemma PG.smul [NormedSpace ℝ F] {f : E → ℝ} {g : E → F} (h : PG f) (k : PG g) : PG fun x => f x • g x :=
  (PG.of fun x : ℝ × F => (norm_smul_le x.1 x.2).trans (norm_pair_le x)).comp (h.pair k)
@[fun_prop] lemma PG.mul {f g : E → ℝ} (h : PG f) (k : PG g) : PG fun x => f x * g x := h.smul k
@[fun_prop] lemma PG.div {f : E → ℝ} (h : PG f) (c : ℝ) : PG fun x => f x / c := h.mul (.const _)
@[fun_prop] lemma PG.neg {f : E → F} (h : PG f) : PG fun x => -f x := ⟨h.1.neg, by simpa using h.2⟩
@[fun_prop] lemma PG.sub {f g : E → F} (h : PG f) (k : PG g) : PG fun x => f x - g x := by simpa only [sub_eq_add_neg] using h.add k.neg
@[fun_prop] lemma PG.inner {f g : E → V} (h : PG f) (k : PG g) : PG fun x => ⟪f x, g x⟫ :=
  (PG.of fun x : V × V => (norm_inner_le_norm (𝕜 := ℝ) x.1 x.2).trans (norm_pair_le x)).comp (h.pair k)
@[fun_prop] lemma PG.pow {f : E → ℝ} (h : PG f) (n : ℕ) : PG fun x => f x ^ n := by
  induction n with
  --> ⊢ PG fun x => f x ^ 0
  | zero => exact .const _
  --> a : PG fun x => f x ^ n  ⊢ PG fun x => f x ^ (n + 1)
  | succ n a => exact a.mul h
@[fun_prop] lemma PG.sum {f : ℕ → E → ℝ} (s : Finset ℕ) (h : ∀ i, PG (f i)) : PG fun x => ∑ i ∈ s, f i x := by
  induction s using Finset.induction with
  --> ⊢ PG fun x => ∑ i ∈ ∅, f i x
  | empty => exact .const _
  --> a : ℕ;  ha : a ∉ s;  ih : PG fun x => ∑ i ∈ s, f i x  ⊢ PG fun x => ∑ i ∈ insert a s, f i x
  | insert a s ha ih => simpa only [sum_insert ha] using (h a).add ih
lemma PG.gauss {f : E → ℝ} (h : PG f) : ∃ C, 0 ≤ C ∧ ∀ x, |f x| ≤ C * Real.exp (‖x‖ ^ 2 / 8) := by
  obtain ⟨-, C, c, k, h⟩ := h
  --> C : ℝ;  c : 0 ≤ C;  k : ℕ;  h : ∀ (x : E), ‖f x‖ ≤ C * (1 + ‖x‖) ^ k
  refine ⟨C * Real.exp (2 * k ^ 2), by positivity, fun x => (h x).trans ?_⟩
  --> x : E  ⊢ C * (1 + ‖x‖) ^ k ≤ C * Real.exp (2 * ↑k ^ 2) * Real.exp (‖x‖ ^ 2 / 8)
  rw [mul_assoc, ← Real.exp_add]; gcongr
  --> ⊢ (1 + ‖x‖) ^ k ≤ Real.exp (2 * ↑k ^ 2 + ‖x‖ ^ 2 / 8)
  calc _ ≤ Real.exp ‖x‖ ^ k := by gcongr; /-> ⊢ 1 + ‖x‖ ≤ Real.exp ‖x‖ -/ linarith [Real.add_one_le_exp ‖x‖]
    _ ≤ _ := by rw [← Real.exp_nat_mul]; gcongr; /-> ⊢ ↑k * ‖x‖ ≤ 2 * ↑k ^ 2 + ‖x‖ ^ 2 / 8 -/ nlinarith [sq_nonneg (‖x‖ - 4 * k)]
@[fun_prop] lemma PG.p4 {x y z g : E → ℝ} (c d) (hx : PG x) (hy : PG y) (hz : PG z) (hg : PG g) :
    PG fun v => p4 c d (x v) (y v) (z v) (g v) := by unfold EP.p4 p3; /-> ⊢ PG fun v => ∑ i ∈ range (d + 1), x v ^ i * ∑ j ∈ range (d + 1 - i), y v ^ j * ∑ k ∈ range (d + 1 - i - j), z v ^ k * (fun i j k => ∑ l ∈ range (d + 1 - i - j - k), g v ^ l * c i j k l) i j k -/ fun_prop
@[fun_prop] lemma PG.leg {x y : E → ℝ} (L) (hx : PG x) (hy : PG y) : PG fun v => leg L (x v) (y v) := by unfold EP.leg; /-> ⊢ PG fun v => ∑ k ∈ range (L / 2 + 1), lc L k * x v ^ (L - 2 * k) * y v ^ k -/ fun_prop
end PG

/-- The Gaussian on each leg. -/
def ga (v : V) : ℝ := Real.exp (-⟪v, v⟫ / 4)
@[fun_prop] lemma ga_cont : Continuous ga := by unfold ga; fun_prop
lemma ga_pos (v) : 0 < ga v := Real.exp_pos _
lemma ga_le (v) : ga v ≤ 1 := Real.exp_le_one_iff.2 (by linarith [real_inner_self_nonneg (x := v)])
@[simp] lemma ga_neg (v) : ga (-v) = ga v := by simp [ga]
lemma ga_sq (v) : ga v ^ 2 = Real.exp (-(1 / 2) * ‖v‖ ^ 2) := by rw [ga, ← Real.exp_nat_mul]; simp; /-> ⊢ 2 * (-‖v‖ ^ 2 / 4) = -(2⁻¹ * ‖v‖ ^ 2) -/ ring
def nu : ℝ := ∫ w, ga w ^ 2
lemma nu_eq : nu = (Real.pi / (1 / 2)) ^ (3 / 2 : ℝ) := by
  simp only [nu, ga_sq]; rw [GaussianFourier.integral_rexp_neg_mul_sq_norm (by norm_num)]; /-> ⊢ (Real.pi / (1 / 2)) ^ (↑(Module.finrank ℝ V) / 2) = (Real.pi / (1 / 2)) ^ (3 / 2) -/ simp
lemma nu_pos : 0 < nu := by rw [nu_eq]; /-> ⊢ 0 < (Real.pi / (1 / 2)) ^ (3 / 2) -/ positivity

lemma NK.add {f g : K3} : NK f → NK g → NK fun w a b => f w a b + g w a b
  | ⟨a, C, c, h⟩, ⟨b, D, d, k⟩ => ⟨a.add b, C + D, by positivity, fun w a b => (abs_add_le _ _).trans (by linarith [h w a b, k w a b])⟩
lemma nk_fin {F : K3} (h : PG fun x : V × V × V => F x.1 x.2.1 x.2.2) : NK fun w a b => F w a b * (ga w * ga a * ga b) := by
  obtain ⟨C, c, k⟩ := h.gauss
  --> C : ℝ;  c : 0 ≤ C;  k : ∀ (x : V × V × V), |F x.1 x.2.1 x.2.2| ≤ C * Real.exp (‖x‖ ^ 2 / 8)
  refine ⟨h.1.mul (by fun_prop), C, c, fun w a b => (abs_mul_le' (k (w, a, b)) le_rfl).trans ?_⟩
  --> w a b : V  ⊢ C * Real.exp (‖(w, a, b)‖ ^ 2 / 8) * |ga w * ga a * ga b| ≤ C * (wt w * wt (b - a))
  simp only [ga, wt, mul_assoc, ← Real.exp_add, Real.abs_exp, real_inner_self_eq_norm_sq, Prod.norm_mk]; gcongr C * Real.exp ?_
  --> ⊢ max ‖w‖ (max ‖a‖ ‖b‖) ^ 2 / 8 + (-‖w‖ ^ 2 / 4 + -‖a‖ ^ 2 / 4 + -‖b‖ ^ 2 / 4) ≤ -(1 / 16) * ‖w‖ ^ 2 + -(1 / 16) * ‖b - a‖ ^ 2
  have := parallelogram_law_with_norm ℝ b a
  --> this : ‖b + a‖ ^ 2 + ‖b - a‖ ^ 2 = 2 * (‖b‖ ^ 2 + ‖a‖ ^ 2)
  simp only [max_def]; /-> ⊢ (if ‖w‖ ≤ if ‖a‖ ≤ ‖b‖ then ‖b‖ else ‖a‖ then if ‖a‖ ≤ ‖b‖ then ‖b‖ else ‖a‖ else ‖w‖) ^ 2 / 8 + … ≤ … -/ split_ifs <;> nlinarith [sq_nonneg ‖w‖, sq_nonneg ‖a‖, sq_nonneg ‖b‖, sq_nonneg ‖b + a‖]
lemma nk_bare {F : V → V → ℝ} (h : PG fun x : V × V => F x.1 x.2) : NK fun w a b => F w (a - b) * (ga w * ga (a - b)) := by
  obtain ⟨C, c, k⟩ := h.gauss
  --> C : ℝ;  c : 0 ≤ C;  k : ∀ (x : V × V), |F x.1 x.2| ≤ C * Real.exp (‖x‖ ^ 2 / 8)
  refine ⟨(h.1.comp (f := fun x : V × V × V => (x.1, x.2.1 - x.2.2)) (by fun_prop)).mul (by fun_prop), C, c,
    fun w a b => (abs_mul_le' (k (w, a - b)) le_rfl).trans ?_⟩
  --> w a b : V  ⊢ C * Real.exp (‖(w, a - b)‖ ^ 2 / 8) * |ga w * ga (a - b)| ≤ C * (wt w * wt (b - a))
  simp only [ga, wt, mul_assoc, ← Real.exp_add, Real.abs_exp, real_inner_self_eq_norm_sq, Prod.norm_mk, norm_sub_rev b a]; gcongr C * Real.exp ?_
  --> ⊢ max ‖w‖ ‖a - b‖ ^ 2 / 8 + (-‖w‖ ^ 2 / 4 + -‖a - b‖ ^ 2 / 4) ≤ -(1 / 16) * ‖w‖ ^ 2 + -(1 / 16) * ‖a - b‖ ^ 2
  simp only [max_def]; /-> ⊢ (if ‖w‖ ≤ ‖a - b‖ then ‖a - b‖ else ‖w‖) ^ 2 / 8 + (-‖w‖ ^ 2 / 4 + -‖a - b‖ ^ 2 / 4) ≤ … -/ split_ifs <;> nlinarith [sq_nonneg ‖w‖, sq_nonneg ‖a - b‖]

/-- `F` has mean `v` under the standard Gaussian. -/
def Ex (F : V → ℝ) (v : ℝ) : Prop := HasInt volume (fun w => F w * ga w ^ 2) (nu * v)
def av (F : V → ℝ) : ℝ := (∫ w, F w * ga w ^ 2) / nu
variable {F G : V → ℝ} {a b : ℝ}
lemma PG.ex (h : PG F) : Ex F (av F) := by
  obtain ⟨C, c, k⟩ := h.gauss
  --> C : ℝ;  c : 0 ≤ C;  k : ∀ (x : V), |F x| ≤ C * Real.exp (‖x‖ ^ 2 / 8)
  refine ⟨(wt_int.const_mul C).mono' (h.1.mul (by fun_prop)).aestronglyMeasurable (ae_of_all _ fun w => (abs_mul_le' (k w) le_rfl).trans ?_),
    (mul_div_cancel₀ _ nu_pos.ne').symm⟩
  --> w : V  ⊢ C * Real.exp (‖w‖ ^ 2 / 8) * |ga w ^ 2| ≤ C * wt w
  simp only [ga_sq, wt, mul_assoc, ← Real.exp_add, Real.abs_exp]; gcongr C * Real.exp ?_; /-> ⊢ ‖w‖ ^ 2 / 8 + -(1 / 2) * ‖w‖ ^ 2 ≤ -(1 / 16) * ‖w‖ ^ 2 -/ nlinarith [sq_nonneg ‖w‖]
lemma Ex.congr (h : Ex F a) (e : ∀ w, G w = F w) (k : b = a) : Ex G b := by rwa [funext e, k]
lemma Ex.add (h : Ex F a) (k : Ex G b) : Ex (fun w => F w + G w) (a + b) := (HasInt.add h k).congr (fun _ => by ring) (by ring)
lemma Ex.mul (h : Ex F a) (c : ℝ) : Ex (fun w => c * F w) (c * a) := (HasInt.mul h c).congr (fun _ => by ring) (by ring)
lemma Ex.sum {ι : Type*} {s : Finset ι} {F : ι → V → ℝ} {a : ι → ℝ} (h : ∀ i ∈ s, Ex (F i) (a i)) :
    Ex (fun w => ∑ i ∈ s, F i w) (∑ i ∈ s, a i) := (HasInt.sum h).congr (fun _ => sum_mul ..) (mul_sum ..)
lemma Ex.unique (h : Ex F a) (k : Ex F b) : a = b := mul_left_cancel₀ nu_pos.ne' (HasInt.unique h k)
lemma Ex.int (h : Ex F a) (c : ℝ) (e : ∀ w, G w = c * (F w * ga w ^ 2)) : ∫ w, G w = c * (nu * a) := ((HasInt.mul h c).congr e rfl).2
lemma av_one : av (fun _ => 1) = 1 := by simp only [av, one_mul]; /-> ⊢ (∫ (w : V), ga w ^ 2) / nu = 1 -/ exact div_self nu_pos.ne'

lemma stein (x : V) (h : PG F) (k : Ex G a) (d : ∀ w, HasLineDerivAt ℝ F (G w) w x) : Ex (fun w => ⟪w, x⟫ * F w) a := by
  have e : Ex (fun w => ⟪w, x⟫ * F w) _ := PG.ex (by fun_prop)
  --> e : Ex (fun w => ⟪w, x⟫ * F w) (av fun w => ⟪w, x⟫ * F w)
  have := integral_bilinear_hasLineDerivAt_right_eq_neg_left_of_integrable (μ := volume) (B := .mul ℝ ℝ) (f := F) (f' := G) (v := x)
    (g := fun w => ga w ^ 2) (g' := fun w => -(⟪w, x⟫ * ga w ^ 2)) k.1 (e.1.neg.congr (ae_of_all _ fun w => by simp; ring)) h.ex.1 (fun w _ => d w) fun w _ => by
      --> w : V;  x✝ : w ∈ tsupport F  ⊢ HasLineDerivAt ℝ (fun w => ga w ^ 2) (-(⟪w, x⟫ * ga w ^ 2)) w x
      have l := ((hasDerivAt_id (0 : ℝ)).smul_const x).const_add w
      --> l : HasDerivAt (fun x_1 => w + id x_1 • x) (1 • x) 0
      refine (((l.inner ℝ l).fun_neg.div_const 4).exp.fun_pow 2).congr_deriv ?_
      --> ⊢ ↑2 * Real.exp (-⟪w + id 0 • x, w + id 0 • x⟫ / 4) ^ (2 - 1) * (Real.exp (-⟪w + id 0 • x, w + id 0 • x⟫ / 4) * (-(⟪w + id 0 • x, 1 • x⟫ + ⟪1 • x, w + id 0 • x⟫) / 4)) = -(⟪w, x⟫ * ga w ^ 2)
      simp [ga, real_inner_comm w x]; /-> ⊢ 2 * Real.exp (-‖w‖ ^ 2 / 4) * (Real.exp (-‖w‖ ^ 2 / 4) * ((-⟪w, x⟫ + -⟪w, x⟫) / 4)) = -(⟪w, x⟫ * Real.exp (-‖w‖ ^ 2 / 4) ^ 2) -/ ring
  --> this : ∫ (x_1 : V), ((ContinuousLinearMap.mul ℝ ℝ) (F x_1)) (-(⟪x_1, x⟫ * ga x_1 ^ 2)) = -∫ (x : V), ((ContinuousLinearMap.mul ℝ ℝ) (G x)) (ga x ^ 2)
  simp only [ContinuousLinearMap.mul_apply', mul_neg, integral_neg, neg_inj] at this
  --> this : ∫ (a : V), F a * (⟪a, x⟫ * ga a ^ 2) = ∫ (x : V), G x * ga x ^ 2
  exact ⟨e.1, by rw [← k.2, ← this]; congr; ext; /-> ⊢ (fun w => (fun w => ⟪w, x⟫ * F w) w * ga w ^ 2) x✝ = F x✝ * (⟪x✝, x⟫ * ga x✝ ^ 2) -/ ring⟩

def mo (u v : V) (i j n : ℕ) (w : V) : ℝ := ⟪w, u⟫ ^ i * ⟪w, v⟫ ^ j * ⟪w, w⟫ ^ n
lemma pg_mo (u v i j n) : PG (mo u v i j n) := by unfold mo; /-> ⊢ PG fun w => ⟪w, u⟫ ^ i * ⟪w, v⟫ ^ j * ⟪w, w⟫ ^ n -/ fun_prop
def mo' (u v : V) (i j n : ℕ) (w : V) : V :=
  (i * mo u v (i - 1) j n w) • u + (j * mo u v i (j - 1) n w) • v + (2 * n * mo u v i j (n - 1) w) • w
lemma mo_deriv (u v i j n w x) : HasLineDerivAt ℝ (mo u v i j n) ⟪x, mo' u v i j n w⟫ w x := by
  have l := ((hasDerivAt_id (0 : ℝ)).smul_const x).const_add w
  --> l : HasDerivAt (fun x_1 => w + id x_1 • x) (1 • x) 0
  refine ((((l.inner ℝ (hasDerivAt_const _ u)).fun_pow i).fun_mul ((l.inner ℝ (hasDerivAt_const _ v)).fun_pow j)).fun_mul ((l.inner ℝ l).fun_pow n)).congr_deriv ?_
  --> ⊢ (↑i * ⟪w + id 0 • x, u⟫ ^ (i - 1) * (⟪w + id 0 • x, 0⟫ + ⟪1 • x, u⟫) * ⟪w + id 0 • x, v⟫ ^ j + ⟪w + id 0 • x, u⟫ ^ i * (↑j * ⟪w + id 0 • x, v⟫ ^ (j - 1) * (⟪w + id 0 • x, 0⟫ + ⟪1 • x, v⟫))) * ⟪w + id 0 • x, w + id 0 • x⟫ ^ n + ⟪w + id 0 • x, u⟫ ^ i * ⟪w + id 0 • x, v⟫ ^ j * (↑n * ⟪w + id 0 • x, w + id 0 • x⟫ ^ (n - 1) * (⟪w + id 0 • x, 1 • x⟫ + ⟪1 • x, w + id 0 • x⟫)) = ⟪x, mo' u v i j n w⟫
  simp [mo', mo, inner_add_right, inner_smul_right, real_inner_comm w x]; /-> ⊢ (↑i * ⟪w, u⟫ ^ (i - 1) * ⟪x, u⟫ * ⟪w, v⟫ ^ j + ⟪w, u⟫ ^ i * (↑j * ⟪w, v⟫ ^ (j - 1) * ⟪x, v⟫)) * (‖w‖ ^ 2) ^ n + ⟪w, u⟫ ^ i * ⟪w, v⟫ ^ j * (↑n * (‖w‖ ^ 2) ^ (n - 1) * (⟪w, x⟫ + ⟪w, x⟫)) = ↑i * (⟪w, u⟫ ^ (i - 1) * ⟪w, v⟫ ^ j * (‖w‖ ^ 2) ^ n) * ⟪x, u⟫ + ↑j * (⟪w, u⟫ ^ i * ⟪w, v⟫ ^ (j - 1) * (‖w‖ ^ 2) ^ n) * ⟪x, v⟫ + 2 * ↑n * (⟪w, u⟫ ^ i * ⟪w, v⟫ ^ j * (‖w‖ ^ 2) ^ (n - 1)) * ⟪w, x⟫ -/ ring

lemma wick (u v : V) : Wick (fun i j => av (mo u v i j 0)) ⟪u, v⟫ ⟪u, u⟫ ⟪v, v⟫ := by
  have s (x i j) := stein x (pg_mo u v i j 0) (((pg_mo u v (i - 1) j 0).ex.mul (i * ⟪x, u⟫)).add ((pg_mo u v i (j - 1) 0).ex.mul (j * ⟪x, v⟫)))
    fun w => HasDerivAt.congr_deriv (mo_deriv ..) (by simp [mo', inner_add_right, inner_smul_right]; /-> x : V;  i j : ℕ;  w : V  ⊢ ↑i * mo u v (i - 1) j 0 w * ⟪x, u⟫ + ↑j * mo u v i (j - 1) 0 w * ⟪x, v⟫ = ↑i * ⟪x, u⟫ * mo u v (i - 1) j 0 w + ↑j * ⟪x, v⟫ * mo u v i (j - 1) 0 w -/ ring)
  --> s : ∀ (x : V) (i j : ℕ), Ex (fun w => ⟪w, x⟫ * mo u v i j 0 w) (↑i * ⟪x, u⟫ * av (mo u v (i - 1) j 0) + ↑j * ⟪x, v⟫ * av (mo u v i (j - 1) 0))
  refine ⟨by unfold mo; simpa using av_one, fun i j => (pg_mo ..).ex.unique ((s u i j).congr (fun w => ?_) rfl),
    fun i j => (pg_mo ..).ex.unique ((s v i j).congr (fun w => ?_) (by rw [real_inner_comm u v]))⟩ <;> unfold mo <;> ring

lemma ex_mo (u v i j n) : Ex (mo u v i j n) (rho (i + j) n * av (mo u v i j 0)) := by
  induction n with
  --> ⊢ Ex (mo u v i j 0) (rho (i + j) 0 * av (mo u v i j 0))
  | zero => simpa [rho] using (pg_mo ..).ex
  | succ n ih =>
    --> ih : Ex (mo u v i j n) (rho (i + j) n * av (mo u v i j 0))
    --> ⊢ Ex (mo u v i j (n + 1)) (rho (i + j) (n + 1) * av (mo u v i j 0))
    let B := EuclideanSpace.basisFun (Fin 3) ℝ
    have p (k) : PG fun w => ⟪w, B k⟫ * ⟪B k, mo' u v i j n w⟫ := by unfold mo' mo; /-> ⊢ PG fun w => ⟪w, B k⟫ * ⟪B k, (↑i * (⟪w, u⟫ ^ (i - 1) * ⟪w, v⟫ ^ j * ⟪w, w⟫ ^ n)) • u + (↑j * (⟪w, u⟫ ^ i * ⟪w, v⟫ ^ (j - 1) * ⟪w, w⟫ ^ n)) • v + (2 * ↑n * (⟪w, u⟫ ^ i * ⟪w, v⟫ ^ j * ⟪w, w⟫ ^ (n - 1))) • w⟫ -/ fun_prop
    have s (k) := stein (F := fun w => ⟪w, B k⟫ * mo u v i j n w) (B k) (by unfold mo; fun_prop) (ih.add (p k).ex) fun w => by
      --> k : Fin 3;  w : V
      --> ⊢ HasLineDerivAt ℝ (fun w => ⟪w, B k⟫ * mo u v i j n w) (mo u v i j n w + ⟪w, B k⟫ * ⟪B k, mo' u v i j n w⟫) w (B k)
      have l := ((hasDerivAt_id (0 : ℝ)).smul_const (B k)).const_add w
      --> l : HasDerivAt (fun x => w + id x • B k) (1 • B k) 0
      exact ((l.inner ℝ (hasDerivAt_const _ (B k))).fun_mul (mo_deriv ..)).congr_deriv (by simp)
    --> s : ∀ (k : Fin 3), Ex (fun w => ⟪w, B k⟫ * (⟪w, B k⟫ * mo u v i j n w)) (rho (i + j) n * av (mo u v i j 0) + av fun w => ⟪w, B k⟫ * ⟪B k, mo' u v i j n w⟫)
    have e := (Ex.sum (s := univ) fun k _ => (p k).ex).unique ((ih.mul (i + j + 2 * n)).congr (fun w => by
      --> w : V  ⊢ ∑ i_1, ⟪w, B i_1⟫ * ⟪B i_1, mo' u v i j n w⟫ = (↑i + ↑j + 2 * ↑n) * mo u v i j n w
      rw [B.sum_inner_mul_inner]; simp only [mo', mo, inner_add_right, inner_smul_right]
      --> ⊢ ↑i * (⟪w, u⟫ ^ (i - 1) * ⟪w, v⟫ ^ j * ⟪w, w⟫ ^ n) * ⟪w, u⟫ + ↑j * (⟪w, u⟫ ^ i * ⟪w, v⟫ ^ (j - 1) * ⟪w, w⟫ ^ n) * ⟪w, v⟫ + 2 * ↑n * (⟪w, u⟫ ^ i * ⟪w, v⟫ ^ j * ⟪w, w⟫ ^ (n - 1)) * ⟪w, w⟫ = (↑i + ↑j + 2 * ↑n) * (⟪w, u⟫ ^ i * ⟪w, v⟫ ^ j * ⟪w, w⟫ ^ n)
      cases i <;> cases j <;> cases n <;> push_cast [Nat.add_sub_cancel] <;> ring) rfl)
    --> e : (∑ i_1, av fun w => ⟪w, B i_1⟫ * ⟪B i_1, mo' u v i j n w⟫) = (↑i + ↑j + 2 * ↑n) * (rho (i + j) n * av (mo u v i j 0))
    refine (Ex.sum (s := univ) fun k _ => s k).congr (fun w => ?_) ?_
    --> w : V  ⊢ mo u v i j (n + 1) w = ∑ i_1, ⟪w, B i_1⟫ * (⟪w, B i_1⟫ * mo u v i j n w)
    · have : mo u v i j (n + 1) w = ⟪w, w⟫ * mo u v i j n w := by unfold mo; /-> ⊢ ⟪w, u⟫ ^ i * ⟪w, v⟫ ^ j * ⟪w, w⟫ ^ (n + 1) = ⟪w, w⟫ * (⟪w, u⟫ ^ i * ⟪w, v⟫ ^ j * ⟪w, w⟫ ^ n) -/ ring
      rw [this, ← B.sum_inner_mul_inner w w, sum_mul]; /-> ⊢ ∑ i_1, ⟪w, B i_1⟫ * ⟪B i_1, w⟫ * mo u v i j n w = ∑ i_1, ⟪w, B i_1⟫ * (⟪w, B i_1⟫ * mo u v i j n w) -/ simp only [mul_assoc, real_inner_comm w]
    --> ⊢ rho (i + j) (n + 1) * av (mo u v i j 0) = ∑ i_1, (rho (i + j) n * av (mo u v i j 0) + av fun w => ⟪w, B i_1⟫ * ⟪B i_1, mo' u v i j n w⟫)
    · rw [sum_add_distrib, e]; simp [rho, prod_range_succ]; /-> ⊢ (∏ x ∈ range n, (↑i + ↑j + 3 + 2 * ↑x)) * (↑i + ↑j + 3 + 2 * ↑n) * av (mo u v i j 0) = 3 * ((∏ x ∈ range n, (↑i + ↑j + 3 + 2 * ↑x)) * av (mo u v i j 0)) + (↑i + ↑j + 2 * ↑n) * ((∏ x ∈ range n, (↑i + ↑j + 3 + 2 * ↑x)) * av (mo u v i j 0)) -/ ring

def mom (j k : ℕ) : ℝ := if j % 2 = 0 then odds (j / 2) * rho j k else 0
lemma ex_mom (p : V) (j k) : Ex (fun w => ⟪w, p⟫ ^ j * ⟪w, w⟫ ^ k) (mom j k * ⟪p, p⟫ ^ (j / 2)) := by
  have W := wick p p
  --> W : Wick (fun i j => av (mo p p i j 0)) ⟪p, p⟫ ⟪p, p⟫ ⟪p, p⟫
  have : av (mo p p j 0 0) = if j % 2 = 0 then odds (j / 2) * ⟪p, p⟫ ^ (j / 2) else 0 := by
    induction j using Nat.twoStepInduction with
    --> ⊢ av (mo p p 0 0 0) = if 0 % 2 = 0 then odds (0 / 2) * ⟪p, p⟫ ^ (0 / 2) else 0
    | zero => simpa [odds] using W.zero
    --> ⊢ av (mo p p 1 0 0) = if 1 % 2 = 0 then odds (1 / 2) * ⟪p, p⟫ ^ (1 / 2) else 0
    | one => simpa using W.left 0 0
    | more j a _ =>
      --> a : av (mo p p j 0 0) = if j % 2 = 0 then odds (j / 2) * ⟪p, p⟫ ^ (j / 2) else 0
      --> a✝ : av (mo p p (j + 1) 0 0) = if (j + 1) % 2 = 0 then odds ((j + 1) / 2) * ⟪p, p⟫ ^ ((j + 1) / 2) else 0
      --> ⊢ av (mo p p (j + 2) 0 0) = if (j + 2) % 2 = 0 then odds ((j + 2) / 2) * ⟪p, p⟫ ^ ((j + 2) / 2) else 0
      refine (W.left (j + 1) 0).trans ?_
      --> ⊢ ↑(j + 1) * ⟪p, p⟫ * av (mo p p (j + 1 - 1) 0 0) + ↑0 * ⟪p, p⟫ * av (mo p p (j + 1) (0 - 1) 0) = …
      obtain ⟨m, rfl | rfl⟩ := j.even_or_odd' <;> simp [odds, prod_range_succ] at a ⊢ <;> simp [a]; /-> m : ℕ;  a✝ : av (mo p p (2 * m + 1) 0 0) = if (2 * m + 1) % 2 = 0 then odds ((2 * m + 1) / 2) * ⟪p, p⟫ ^ ((2 * m + 1) / 2) else 0;  a : av (mo p p (2 * m) 0 0) = (∏ x ∈ range m, (2 * ↑x + 1)) * (‖p‖ ^ 2) ^ m  ⊢ (2 * ↑m + 1) * ‖p‖ ^ 2 * ((∏ x ∈ range m, (2 * ↑x + 1)) * (‖p‖ ^ 2) ^ m) = (∏ x ∈ range m, (2 * ↑x + 1)) * (2 * ↑m + 1) * (‖p‖ ^ 2) ^ (m + 1) -/ ring
  exact (ex_mo p p j 0 k).congr (by simp [mo]) (by rw [this, mom, add_zero]; /-> ⊢ (if j % 2 = 0 then odds (j / 2) * rho j k else 0) * ⟪p, p⟫ ^ (j / 2) = rho j k * if j % 2 = 0 then odds (j / 2) * ⟪p, p⟫ ^ (j / 2) else 0 -/ split_ifs <;> ring)

def rad (L n : ℕ) : ℝ := 2 ^ L * odds L * rho (2 * L) n
def KL (L : ℕ) (u v : V) : ℝ := leg L ⟪u, v⟫ (⟪u, u⟫ * ⟪v, v⟫)
lemma KL_comm (L u v) : KL L u v = KL L v u := by rw [KL, KL, real_inner_comm, mul_comm]
theorem ex_leg {L K} (e : L ≤ 7 ∧ K ≤ 7 ∨ K = L ∧ L ≤ 14) (n) (u v : V) :
    Ex (fun w => ⟪w, w⟫ ^ n * (KL L w u * KL K w v)) (if L = K then rad L n * KL L u v else 0) := by
  refine (Ex.sum (s := range (L / 2 + 1)) fun k _ => Ex.sum (s := range (K / 2 + 1)) fun l _ =>
    (ex_mo u v (L - 2 * k) (K - 2 * l) (k + l + n)).mul (lc L k * lc K l * ⟪u, u⟫ ^ k * ⟪v, v⟫ ^ l)).congr (fun w => ?_) ?_
  --> w : V
  --> ⊢ ⟪w, w⟫ ^ n * (KL L w u * KL K w v) = ∑ i ∈ range (L / 2 + 1), ∑ i_1 ∈ range (K / 2 + 1), lc L i * lc K i_1 * ⟪u, u⟫ ^ i * ⟪v, v⟫ ^ i_1 * mo u v (L - 2 * i) (K - 2 * i_1) (i + i_1 + n) w
  · simp only [KL, leg, sum_mul_sum]; simp only [mul_sum, mo]; congr! 2; /-> a✝¹ : x✝¹ ∈ range (L / 2 + 1);  a✝ : x✝ ∈ range (K / 2 + 1)  ⊢ ⟪w, w⟫ ^ n * (lc L x✝¹ * ⟪w, u⟫ ^ (L - 2 * x✝¹) * (⟪w, w⟫ * ⟪u, u⟫) ^ x✝¹ * (lc K x✝ * ⟪w, v⟫ ^ (K - 2 * x✝) * (⟪w, w⟫ * ⟪v, v⟫) ^ x✝)) = lc L x✝¹ * lc K x✝ * ⟪u, u⟫ ^ x✝¹ * ⟪v, v⟫ ^ x✝ * (⟪w, u⟫ ^ (L - 2 * x✝¹) * ⟪w, v⟫ ^ (K - 2 * x✝) * ⟪w, w⟫ ^ (x✝¹ + x✝ + n)) -/ ring
  --> ⊢ … = ∑ i ∈ range (L / 2 + 1), ∑ i_1 ∈ range (K / 2 + 1), lc L i * lc K i_1 * ⟪u, u⟫ ^ i * ⟪v, v⟫ ^ i_1 * (rho (L - 2 * i + (K - 2 * i_1)) (i + i_1 + n) * av (mo u v (L - 2 * i) (K - 2 * i_1) 0))
  · refine Eq.trans ?_ ((congrArg (rho (L + K) n * ·) ((wick u v).orth e)).symm.trans ?_)
    --> ⊢ … = rho (L + K) n * if L = K then 2 ^ L * odds L * leg L ⟪u, v⟫ (⟪u, u⟫ * ⟪v, v⟫) else 0
    · split_ifs with h
      --> h : L = K  ⊢ rad L n * KL L u v = rho (L + K) n * (2 ^ L * odds L * leg L ⟪u, v⟫ (⟪u, u⟫ * ⟪v, v⟫))
      · simp only [rad, KL, h, two_mul]; /-> ⊢ 2 ^ K * odds K * rho (K + K) n * leg K ⟪u, v⟫ (⟪u, u⟫ * ⟪v, v⟫) = rho (K + K) n * (2 ^ K * odds K * leg K ⟪u, v⟫ (⟪u, u⟫ * ⟪v, v⟫)) -/ ring
      --> h : ¬L = K  ⊢ 0 = rho (L + K) n * 0
      · ring
    --> ⊢ rho (L + K) n * ∑ k ∈ range (L / 2 + 1), ∑ l ∈ range (K / 2 + 1), lc L k * lc K l * ⟪u, u⟫ ^ k * ⟪v, v⟫ ^ l * (rho (L - 2 * k + (K - 2 * l)) (k + l) * (fun i j => av (mo u v i j 0)) (L - 2 * k) (K - 2 * l)) = …
    · simp only [mul_sum]; refine sum_congr rfl fun k hk => sum_congr rfl fun l hl => ?_
      --> k : ℕ;  hk : k ∈ range (L / 2 + 1);  l : ℕ;  hl : l ∈ range (K / 2 + 1)
      --> ⊢ rho (L + K) n * (… * (… * av (mo u v (L - 2 * k) (K - 2 * l) 0))) = lc L k * lc K l * ⟪u, u⟫ ^ k * ⟪v, v⟫ ^ l * (rho (L - 2 * k + (K - 2 * l)) (k + l + n) * av (mo u v (L - 2 * k) (K - 2 * l) 0))
      have : rho (L - 2 * k + (K - 2 * l)) (k + l + n) = rho (L - 2 * k + (K - 2 * l)) (k + l) * rho (L + K) n := by
        rw [mem_range] at hk hl; unfold rho; rw [prod_range_add _ (k + l)]; congr! 3; /-> hk : k < L / 2 + 1;  hl : l < K / 2 + 1;  a✝ : x✝ ∈ range n  ⊢ L - 2 * k + (K - 2 * l) + 3 + 2 * (k + l + x✝) = L + K + 3 + 2 * x✝ -/ omega
      rw [this]; /-> ⊢ … = … * (rho (L - 2 * k + (K - 2 * l)) (k + l) * rho (L + K) n * …) -/ ring

end EP
end

/-! ## Pauli's bound on the high modes of a window, and on the residual of an approximate identity -/
noncomputable section
namespace EP
open MeasureTheory Finset Filter Topology
open scoped RealInnerProductSpace

def fin (F : K3) : K3 := fun w a b => F w a b * (ga w * ga a * ga b)
def g4 (x y q : V) : ℝ := ga x * ga y * ga (x + q) * ga (y - q)
variable {F G : K3} {v : ℝ} {x y q : V}
lemma KD_fin (h : Ex (fun w => F w x (x + q) * G w (y - q) y) v) : KD (fin F) (fin G) x y q = g4 x y q * (nu * v) :=
  h.int _ fun w => by unfold fin g4; /-> ⊢ F w x (x + q) * (ga w * ga x * ga (x + q)) * (G w (y - q) y * (ga w * ga (y - q) * ga y)) = ga x * ga y * ga (x + q) * ga (y - q) * (F w x (x + q) * G w (y - q) y * ga w ^ 2) -/ ring
lemma KT_fin (h : Ex (fun w => F w x (y - q) * F w (x + q) y) v) : KT (fin F) x y q = g4 x y q * (nu * v) :=
  h.int _ fun w => by unfold fin g4; /-> ⊢ F w x (y - q) * (ga w * ga x * ga (y - q)) * (F w (x + q) y * (ga w * ga (x + q) * ga y)) = ga x * ga y * ga (x + q) * ga (y - q) * (F w x (y - q) * F w (x + q) y * ga w ^ 2) -/ ring
lemma KP_fin (h : Ex (fun w => F w x y * F w (x + q) (y - q)) v) : KP (fin F) x y q = g4 x y q * (nu * v) :=
  h.int _ fun w => by unfold fin g4; /-> ⊢ F w x y * (ga w * ga x * ga y) * (F w (x + q) (y - q) * (ga w * ga (x + q) * ga (y - q))) = ga x * ga y * ga (x + q) * ga (y - q) * (F w x y * F w (x + q) (y - q) * ga w ^ 2) -/ ring
lemma KO_fin {u : V → ℝ} (h : ∀ y, Ex (fun w => F w x y * G w x y) (u y)) (k : Ex u v) :
    KO (fin F) (fin G) x = nu * ga x ^ 2 * (nu * v) :=
  k.int _ fun y => ((h y).int (ga x ^ 2 * ga y ^ 2) fun w => by unfold fin; ring).trans (by ring)

variable {W W' : Bool → K3} {τ τ' : V → ℝ}
lemma Low.nu (h : Pos W τ) (a : ∀ b x y q, W b x y q = nu * W' b x y q) (c : ∀ p, τ p = nu * τ' p) : Pos W' τ' :=
  (h.mul EP.nu⁻¹ (inv_pos.2 nu_pos).le).congr (by simp [a, nu_pos.ne']) (by simp [c, nu_pos.ne'])
/-- A kernel and its adjoint have the same expectations. -/
lemma pos_herm (b : ∀ b, BK (W b)) (h : Pos (fun b x y q => W b x y q + W b (x + q) (y - q) (-q)) fun p => 2 * τ p) : Pos W τ := by
  have k := (h.mul (1 / 2) (by simp)).congr (τ' := τ) (fun _ _ _ _ => rfl) (by simp)
  --> k : Low (fun x x_1 x_2 x_3 => 1 / 2 * (W x x_1 x_2 x_3 + W x (x_1 + x_3) (x_2 - x_3) (-x_3))) τ fun x => 0
  refine ⟨b, k.one, fun S => (k.le S).trans_eq (sum_congr rfl fun i _ => sum_congr rfl fun j _ => ?_)⟩
  --> S : St;  i : Fin S.N;  x✝¹ : i ∈ univ;  j : Fin S.N;  x✝ : j ∈ univ
  --> ⊢ (if i = j then S.E1 i τ else S.E2 i j ((fun x x_1 x_2 x_3 => 1 / 2 * (W x x_1 x_2 x_3 + W x (x_1 + x_3) (x_2 - x_3) (-x_3))) (S.rel i j))) = if i = j then S.E1 i τ else S.E2 i j (W (S.rel i j))
  split_ifs with e; /-> e : i = j  ⊢ S.E1 i τ = S.E1 i τ -/ rfl
  --> e : ¬i = j  ⊢ … = S.E2 i j (W (S.rel i j))
  have a := S.has2 e (b (S.rel i j))
  --> a : HasInt volume (fun z => W (S.rel i j) (z.2 i) (z.2 j) z.1 * S.D i j z) (S.E2 i j (W (S.rel i j)))
  refine (((a.add (a.comp ((Measure.measurePreserving_neg volume).skew_product (μc := volume) (g := fun q (p : S.Ω) => p + (sg i q - sg j q)) (by fun_prop)
    (ae_of_all _ fun _ => map_add_right_eq_self _ _)) fun _ => rfl)).mul (1 / 2)).congr (fun z => ?_) (by ring)).2
  --> z : V × S.Ω
  --> ⊢ … (S.rel i j) (z.2 i) (z.2 j) z.1 * S.D i j z = 1 / 2 * (W (S.rel i j) (z.2 i) (z.2 j) z.1 * S.D i j z + W (S.rel i j) ((-z.1, z.2 + (sg i z.1 - sg j z.1)).2 i) ((-z.1, z.2 + (sg i z.1 - sg j z.1)).2 j) (-z.1, z.2 + (sg i z.1 - sg j z.1)).1 * S.D i j (-z.1, z.2 + (sg i z.1 - sg j z.1)))
  same [e, Ne.symm e]
lemma ex_const (c : ℝ) : Ex (fun _ => c) c := ((PG.const 1).ex.mul c).congr (by simp) (by simp [av_one])

lemma pair1 (f : V → V → ℝ) (h : PG fun x : V × V => f x.1 x.2) (σ : Bool → ℝ) (s : ∀ b, 0 ≤ σ b) :
    Pos (fun b x y q => σ b * g4 x y q * (f x y * f (x + q) (y - q))) fun _ => 0 := by
  have n : NK (fin fun _ => f) := nk_fin (h.comp PG.id.snd)
  --> n : NK (fin fun x => f)
  refine (((pos_pair n true).mul _ (s true)).plus ((pos_pair n false).mul _ (s false))).nu (fun b x y q => ?_) (by simp)
  --> b : Bool;  x y q : V
  --> ⊢ σ true * ((if b = true then 1 else 0) * KP (fin fun x => f) x y q) + σ false * ((if b = false then 1 else 0) * KP (fin fun x => f) x y q) = nu * (σ b * g4 x y q * (f x y * f (x + q) (y - q)))
  rw [KP_fin (ex_const _)]; /-> ⊢ σ true * ((if b = true then 1 else 0) * (g4 x y q * (nu * (f x y * f (x + q) (y - q))))) + σ false * ((if b = false then 1 else 0) * (g4 x y q * (nu * (f x y * f (x + q) (y - q))))) = … -/ cases b <;> simp <;> ring
variable {r a : V → ℝ}
lemma pauli1 (hr : PG r) (ha : PG a) (e : Ex (fun w => a w ^ 2) v) :
    Pos (fun _ x y q => -g4 x y q * (r x * r (x + q) * (a y * a (y - q)))) fun p => 4 * nu * v * (r p * ga p) ^ 2 := by
  have n : NK (fin fun _ x y => r x * a y) := nk_fin (by fun_prop)
  --> n : NK (fin fun x x_1 y => r x_1 * a y)
  refine ((pos_transfer n true).plus (pos_transfer n false)).nu (fun b x y q => ?_) fun p => ?_
  --> b : Bool;  x y q : V
  --> ⊢ (if b = true then -1 else 0) * KT (fin fun x x_1 y => r x_1 * a y) x y q + (if b = false then -1 else 0) * KT (fin fun x x_1 y => r x_1 * a y) x y q = nu * (-g4 x y q * (r x * r (x + q) * (a y * a (y - q))))
  · rw [KT_fin (ex_const _)]; /-> ⊢ (if b = true then -1 else 0) * (g4 x y q * (nu * (r x * a (y - q) * (r (x + q) * a y)))) + (if b = false then -1 else 0) * (g4 x y q * (nu * (r x * a (y - q) * (r (x + q) * a y)))) = … -/ cases b <;> simp <;> ring
  --> p : V
  --> ⊢ 2 * KO (fin fun x x_1 y => r x_1 * a y) (fin fun x x_1 y => r x_1 * a y) p + 2 * KO (fin fun x x_1 y => r x_1 * a y) (fin fun x x_1 y => r x_1 * a y) p = nu * (4 * nu * v * (r p * ga p) ^ 2)
  · rw [KO_fin (fun _ => ex_const _) ((e.mul (r p ^ 2)).congr (fun _ => by ring) rfl)]; /-> ⊢ 2 * (nu * ga p ^ 2 * (nu * (r p ^ 2 * v))) + 2 * (nu * ga p ^ 2 * (nu * (r p ^ 2 * v))) = … -/ ring

/-- A monomial of degree `k` in the components of `p / 12`. -/
inductive Leg : ℕ → (V → ℝ) → Prop
  | one : Leg 0 fun _ => 1
  | step {k : ℕ} {m : V → ℝ} (i : Fin 3) : Leg k m → Leg (k + 1) fun p => p i / 12 * m p
lemma inner3 (x y : V) : ⟪x, y⟫ = ∑ i, x i * y i := by simp [inner, mul_comm]
lemma Leg.pg {k} (h : Leg k a) : PG a := by
  induction h with
  --> ⊢ PG fun x => 1
  | one => fun_prop
  --> i : Fin 3;  a✝ : Leg k✝ m✝;  h : PG m✝  ⊢ PG fun p => p.ofLp i / 12 * m✝ p
  | step i _ h => exact ((PG.of fun p : V => (PiLp.norm_apply_le p i).trans (by nlinarith [norm_nonneg p])).div 12).mul h
lemma Leg.le {k} (h : Leg k a) (e : k ≤ 28) (p) : a p ^ 2 ≤ (⟪p, p⟫ / 4) ^ k / k.factorial := by
  induction h with
  --> e : 0 ≤ 28  ⊢ (fun x => 1) p ^ 2 ≤ (⟪p, p⟫ / 4) ^ 0 / ↑(Nat.factorial 0)
  | one => simp
  | @step k m i _ h =>
    --> m : V → ℝ;  i : Fin 3;  a✝ : Leg k m;  h : k ≤ 28 → m p ^ 2 ≤ (⟪p, p⟫ / 4) ^ k / ↑k.factorial
    --> e : k + 1 ≤ 28  ⊢ (fun p => p.ofLp i / 12 * m p) p ^ 2 ≤ (⟪p, p⟫ / 4) ^ (k + 1) / ↑(k + 1).factorial
    have a : p i * p i ≤ ⟪p, p⟫ := inner3 p p ▸ single_le_sum (f := fun i => p i * p i) (fun _ _ => mul_self_nonneg _) (mem_univ i)
    have b : (k + 1 : ℝ) ≤ 28 := by norm_cast
    have c : (p i / 12) ^ 2 ≤ ⟪p, p⟫ / 4 / (k + 1) := by rw [le_div_iff₀ (by positivity)]; /-> ⊢ (p.ofLp i / 12) ^ 2 * (↑k + 1) ≤ ⟪p, p⟫ / 4 -/ nlinarith [mul_self_nonneg (p i)]
    rw [mul_pow]; refine (mul_le_mul c (h (by omega)) (sq_nonneg _) ((sq_nonneg _).trans c)).trans_eq ?_
    --> ⊢ ⟪p, p⟫ / 4 / (↑k + 1) * ((⟪p, p⟫ / 4) ^ k / ↑k.factorial) = (⟪p, p⟫ / 4) ^ (k + 1) / ↑(k + 1).factorial
    rw [Nat.factorial_succ, pow_succ]; push_cast; /-> ⊢ … = (⟪p, p⟫ / 4) ^ k * (⟪p, p⟫ / 4) / ((↑k + 1) * ↑k.factorial) -/ field_simp

def en (n : ℕ) (x : ℝ) : ℝ := ∑ k ∈ range (n + 1), x ^ k / k.factorial
/-- The modes of a window above degree `n`. -/
def R (n : ℕ) (x y : V) : ℝ := ga (x - y) - ga x * ga y * en n (⟪x, y⟫ / 2)
lemma ga_sub (x y : V) : ga (x - y) = ga x * ga y * Real.exp (⟪x, y⟫ / 2) := by
  simp only [ga, ← Real.exp_add, real_inner_sub_sub_self]; congr 1; /-> ⊢ -(⟪x, x⟫ - 2 * ⟪x, y⟫ + ⟪y, y⟫) / 4 = -⟪x, x⟫ / 4 + -⟪y, y⟫ / 4 + ⟪x, y⟫ / 2 -/ ring
lemma en_le (n) (x y : V) : |ga x * ga y * en n (⟪x, y⟫ / 2)| ≤ 1 := by
  have : |en n (⟪x, y⟫ / 2)| ≤ Real.exp |⟪x, y⟫ / 2| :=
    (abs_sum_le_sum_abs _ _).trans (le_trans (by simp [abs_div]) (Real.sum_le_exp_of_nonneg (abs_nonneg _) (n + 1)))
  refine (abs_mul_le' le_rfl this).trans ?_
  --> ⊢ |ga x * ga y| * Real.exp |⟪x, y⟫ / 2| ≤ 1
  simp only [ga, ← Real.exp_add, Real.abs_exp, Real.exp_le_one_iff, real_inner_self_eq_norm_sq, abs_div, abs_two]
  --> ⊢ -‖x‖ ^ 2 / 4 + -‖y‖ ^ 2 / 4 + |⟪x, y⟫| / 2 ≤ 0
  nlinarith [abs_real_inner_le_norm x y, sq_nonneg (‖x‖ - ‖y‖)]
lemma PG.bm (h : PG a) : BM fun p => a p * ga p := by
  simpa [ga] using (nk_fin (F := fun w _ _ => a w) (by fun_prop)).bm (α := V) (fun p => p) (fun _ => 0) (fun _ => 0)
lemma bm_ga : BM ga := by simpa using (PG.const 1).bm
lemma bm_R (n) : BM fun x : V × V => R n x.1 x.2 :=
  (bm_ga.comp fun x : V × V => x.1 - x.2).add ⟨by unfold en; fun_prop, 1, fun x => by rw [abs_neg]; /-> ⊢ |ga x.1 * ga x.2 * en n (⟪x.1, x.2⟫ / 2)| ≤ 1 -/ exact en_le ..⟩

/-- An inequality that holds for every orbital of the first particle holds for the tail. -/
lemma tail_of (n : ℕ) {P : Bool → V → V → ℝ} (bm : ∀ b, BM fun x : V × V => P b x.1 x.2)
    (h : ∀ r : V → ℝ, PG r → Pos (fun b x y q => ga x * ga (x + q) * (r x * r (x + q)) * P b y (y - q)) fun p => ga p * ga p * (r p * r p) * v) :
    Pos (fun b x y q => R n x (x + q) * P b y (y - q)) fun p => R n p p * v := by
  have A (k : ℕ) : ∀ r : V → ℝ, PG r → Pos (fun b x y q => ga x * ga (x + q) * (⟪x, x + q⟫ ^ k * r x * r (x + q)) * P b y (y - q))
      fun p => ga p * ga p * (⟪p, p⟫ ^ k * r p * r p) * v := by
    induction k with
    --> ⊢ ∀ (r : V → ℝ), PG r → Pos (fun b x y q => ga x * ga (x + q) * (⟪x, x + q⟫ ^ 0 * r x * r (x + q)) * P b y (y - q)) fun p => ga p * ga p * (⟪p, p⟫ ^ 0 * r p * r p) * v
    | zero => simpa using h
    | succ k ih =>
      --> ih : ∀ (r : V → ℝ), PG r → Pos (fun b x y q => ga x * ga (x + q) * (⟪x, x + q⟫ ^ k * r x * r (x + q)) * P b y (y - q)) fun p => ga p * ga p * (⟪p, p⟫ ^ k * r p * r p) * v
      --> ⊢ ∀ (r : V → ℝ), PG r → Pos (fun b x y q => ga x * ga (x + q) * (⟪x, x + q⟫ ^ (k + 1) * r x * r (x + q)) * P b y (y - q)) fun p => ga p * ga p * (⟪p, p⟫ ^ (k + 1) * r p * r p) * v
      intro r hr
      --> r : V → ℝ;  hr : PG r
      refine ((pos_sum (s := univ) fun i _ => ih _ ((Leg.one.step i).pg.mul hr)).mul 144 (by norm_num)).congr (fun b x y q => ?_) fun p => ?_ <;>
        rw [pow_succ] <;> generalize (_ : ℝ) ^ k = z <;> simp only [inner3, Fin.sum_univ_three] <;> ring
  have B (m) (x y : V) := (abs_sub _ _).trans (add_le_add (en_le m x y) (en_le n x y))
  --> B : ∀ (m : ℕ) (x y : V), |ga x * ga y * en m (⟪x, y⟫ / 2) - ga x * ga y * en n (⟪x, y⟫ / 2)| ≤ 1 + 1
  have L (x y : V) : Tendsto (fun m => ga x * ga y * en m (⟪x, y⟫ / 2) - ga x * ga y * en n (⟪x, y⟫ / 2)) atTop (𝓝 (R n x y)) := by
    rw [R, ga_sub, Real.exp_eq_exp_ℝ]
    --> ⊢ Tendsto … atTop (𝓝 (ga x * ga y * NormedSpace.exp (⟪x, y⟫ / 2) - ga x * ga y * en n (⟪x, y⟫ / 2)))
    exact (((NormedSpace.expSeries_div_hasSum_exp _).tendsto_sum_nat.comp (tendsto_add_atTop_nat 1)).const_mul _).sub_const _
  choose C hC using fun b => (bm b).2
  --> C : Bool → ℝ;  hC : ∀ (b : Bool) (x : V × V), |(fun x => P b x.1 x.2) x| ≤ C b
  refine pos_lim ((eventually_ge_atTop n).mono fun m e => ?_)
    (fun b => ((bm_R n).comp fun x : V × V × V => (x.1, x.1 + x.2.2)).mul ((bm b).comp fun x : V × V × V => (x.2.1, x.2.1 - x.2.2)))
    (((bm_R n).comp fun p : V => (p, p)).mul (.const v)) _ _
    (fun m b x y q => abs_mul_le' (B m x (x + q)) (hC b (y, y - q))) (fun m p => abs_mul_le' (B m p p) (le_refl |v|))
    (fun b x y q => (L _ _).mul_const _) fun p => (L _ _).mul_const _
  --> m : ℕ;  e : n ≤ m
  --> ⊢ Pos (fun b x y q => (ga x * ga (x + q) * en m (⟪x, x + q⟫ / 2) - ga x * ga (x + q) * en n (⟪x, x + q⟫ / 2)) * (fun x => P b x.1 x.2) (y, y - q)) fun p => (ga p * ga p * en m (⟪p, p⟫ / 2) - ga p * ga p * en n (⟪p, p⟫ / 2)) * v
  refine (pos_sum (s := Ico (n + 1) (m + 1)) fun k _ => (A k _ (.const 1)).mul (1 / 2 ^ k / k.factorial) (by positivity)).congr (fun b x y q => ?_) fun p => ?_ <;>
    rw [← mul_sub, en, en, ← sum_Ico_eq_sub _ (by omega), mul_sum, sum_mul] <;> refine sum_congr rfl fun k _ => ?_ <;> rw [div_pow] <;> ring

lemma bm_two (hr : PG r) (ha : PG a) (c : ℝ) : BM fun x : V × V => c * (r x.1 * ga x.1 * (a x.2 * ga x.2)) :=
  (BM.const c).mul ((hr.bm.comp Prod.fst).mul (ha.bm.comp Prod.snd))

theorem pos_tail (n : ℕ) (ha : PG a) (e : Ex (fun w => a w ^ 2) v) (c : Bool) :
    Pos (fun b x y q => R n x (x + q) * (sgn c * sgn b * (a y * ga y * (a (y - q) * ga (y - q))))) fun p => R n p p * (2 * nu * v) := by
  refine tail_of n (P := fun b x y => sgn c * sgn b * (a x * ga x * (a y * ga y))) (fun b => bm_two ha ha _) fun r hr => ?_
  --> r : V → ℝ;  hr : PG r
  --> ⊢ Pos (fun b x y q => ga x * ga (x + q) * (r x * r (x + q)) * …) fun p => ga p * ga p * (r p * r p) * (2 * nu * v)
  have n : NK (fin fun _ x y => r x * a y) := nk_fin (by fun_prop)
  --> n : NK (fin fun x x_1 y => r x_1 * a y)
  refine ((pos_transfer n !c).plus (pos_pair n c)).nu (fun b x y q => ?_) fun p => ?_
  --> b : Bool;  x y q : V
  --> ⊢ (if b = !c then -1 else 0) * KT (fin fun x x_1 y => r x_1 * a y) x y q + (if b = c then 1 else 0) * KP (fin fun x x_1 y => r x_1 * a y) x y q = nu * (… * …)
  · rw [KT_fin (ex_const _), KP_fin (ex_const _)]; /-> ⊢ (if b = !c then -1 else 0) * (g4 x y q * (nu * (r x * a (y - q) * (r (x + q) * a y)))) + (if b = c then 1 else 0) * (g4 x y q * (nu * (r x * a y * (r (x + q) * a (y - q))))) = … -/ cases b <;> cases c <;> simp [sgn, g4] <;> ring
  --> p : V
  --> ⊢ 2 * KO (fin fun x x_1 y => r x_1 * a y) (fin fun x x_1 y => r x_1 * a y) p + 0 * 0 = nu * (ga p * ga p * (r p * r p) * (2 * nu * v))
  · rw [KO_fin (fun _ => ex_const _) ((e.mul (r p ^ 2)).congr (fun _ => by ring) rfl)]; /-> ⊢ 2 * (nu * ga p ^ 2 * (nu * (r p ^ 2 * v))) + 0 * 0 = nu * (ga p * ga p * (r p * r p) * (2 * nu * v)) -/ ring

lemma R_diag (n p) : R n p p = 1 - ga p ^ 2 * en n (⟪p, p⟫ / 2) := by simp [R, ga, sq]
@[simp] lemma en_zero (x) : en 0 x = 1 := by simp [en]
lemma ga_exp (p : V) : Real.exp (⟪p, p⟫ / 4) * ga p = 1 := by rw [ga, ← Real.exp_add, neg_div]; /-> ⊢ Real.exp (⟪p, p⟫ / 4 + -(⟪p, p⟫ / 4)) = 1 -/ simp
lemma Leg.le1 {k} (h : Leg k a) (e : k ≤ 28) (p) : a p ^ 2 * ga p ≤ 1 :=
  ga_exp p ▸ mul_le_mul_of_nonneg_right ((h.le e p).trans (Real.pow_div_factorial_le_exp _ (by simp; positivity) k)) (ga_pos p).le
lemma Leg.av {k} (h : Leg k a) (e : k ≤ 28) : av (fun w => a w ^ 2) ≤ 4 := by
  have g : ga = fun v => Real.exp (-(1 / 4) * ‖v‖ ^ 2) := by ext; simp [ga]; /-> x✝ : V  ⊢ -‖x✝‖ ^ 2 / 4 = -(4⁻¹ * ‖x✝‖ ^ 2) -/ ring
  rw [EP.av, div_le_iff₀ nu_pos]
  --> ⊢ ∫ (w : V), a w ^ 2 * ga w ^ 2 ≤ 4 * nu
  refine (integral_mono (g := ga) (h.pg.pow 2).ex.1 (g ▸ int_gauss (by norm_num)) fun p => by nlinarith [h.le1 e p, ga_pos p]).trans ?_
  --> ⊢ ∫ (x : V), ga x ≤ 4 * nu
  rw [nu_eq, g, GaussianFourier.integral_rexp_neg_mul_sq_norm (by norm_num), show Real.pi / (1 / 4) = 2 * (Real.pi / (1 / 2)) by ring,
    Real.mul_rpow (by norm_num) (by positivity), finrank_euclideanSpace_fin, Nat.cast_ofNat]
  --> ⊢ 2 ^ (3 / 2) * (Real.pi / (1 / 2)) ^ (3 / 2) ≤ 4 * (Real.pi / (1 / 2)) ^ (3 / 2)
  gcongr; /-> ⊢ 2 ^ (3 / 2) ≤ 4 -/ exact (Real.rpow_le_rpow_of_exponent_le (z := 2) (by norm_num) (by norm_num)).trans (by norm_num)
lemma ga_sq_le (p) : ga p ^ 2 ≤ 1 := pow_le_one₀ (ga_pos p).le (ga_le p)

/-- The kernel `F` is at most `C` times a fixed operator, in both sectors. The cost is integrable over the scale `γ`. -/
def Ball (γ C : ℝ) (F : K3) : Prop := ∀ σ : Bool → ℝ, (∀ b, |σ b| ≤ 1) →
  Pos (fun b x y q => σ b * F x y q + C * g4 x y q) fun p => C * (16 * nu * (1 - ga p ^ 2 + γ))
variable {γ C D : ℝ}
lemma bm_ref (C γ : ℝ) : BM fun p => C * (16 * nu * (1 - ga p ^ 2 + γ)) := by
  convert (BM.const (C * 16 * nu * (1 + γ))).add ((BM.const (-C * 16 * nu)).mul (bm_ga.mul bm_ga)) using 2; /-> x✝ : V  ⊢ C * (16 * nu * (1 - ga x✝ ^ 2 + γ)) = C * 16 * nu * (1 + γ) + -C * 16 * nu * (ga x✝ * ga x✝) -/ ring
lemma Ball.congr (h : Ball γ C F) (e : ∀ x y q, G x y q = F x y q) (k : D = C) : Ball γ D G := by
  rwa [k, show G = F by ext; /-> x✝² x✝¹ x✝ : V  ⊢ G x✝² x✝¹ x✝ = F x✝² x✝¹ x✝ -/ apply e]
lemma Ball.add (h : Ball γ C F) (k : Ball γ D G) : Ball γ (C + D) fun x y q => F x y q + G x y q :=
  fun σ s => ((h σ s).plus (k σ s)).congr (by intros; ring) (by intros; /-> p✝ : V  ⊢ (C + D) * (16 * nu * (1 - ga p✝ ^ 2 + γ)) = C * (16 * nu * (1 - ga p✝ ^ 2 + γ)) + D * (16 * nu * (1 - ga p✝ ^ 2 + γ)) -/ ring)
lemma Ball.smul (h : Ball γ C F) {c : ℝ} (k : |c| ≤ D) : Ball γ (D * C) fun x y q => c * F x y q := fun σ s => by
  --> ⊢ Pos (fun b x y q => σ b * (fun x y q => c * F x y q) x y q + D * C * g4 x y q) fun p => D * C * (16 * nu * (1 - ga p ^ 2 + γ))
  have d := (abs_nonneg c).trans k
  --> d : 0 ≤ D
  have e : c = D * (c / D) := (mul_div_cancel_of_imp' fun e => abs_nonpos_iff.1 (e ▸ k)).symm
  refine ((h (fun b => c / D * σ b) fun b => (abs_mul_le' ?_ (s b)).trans_eq (one_mul 1)).mul D d).congr
    (fun b x y q => by linear_combination σ b * F x y q * e) (by intros; /-> p✝ : V  ⊢ D * C * (16 * nu * (1 - ga p✝ ^ 2 + γ)) = D * (C * (16 * nu * (1 - ga p✝ ^ 2 + γ))) -/ ring)
  --> b : Bool  ⊢ |c / D| ≤ 1
  rw [abs_div, abs_of_nonneg d]; /-> ⊢ |c| / D ≤ 1 -/ exact div_le_one_of_le₀ k d

/-- The powers of the scale that may multiply a monomial. -/
def Fac (γ t : ℝ) : Prop := 0 ≤ γ ∧ 0 ≤ t ∧ (t = 1 ∨ t ≤ γ)
lemma diag_le {k l t} (hr : Leg k r) (ha : Leg l a) (e : k ≤ 28) (f : l ≤ 28) (ht : Fac γ t) :
    Pos (fun _ x y q => g4 x y q * (1 - t * (r x * r (x + q) * (a y * a (y - q))))) fun p => 1 * (16 * nu * (1 - ga p ^ 2 + γ)) := by
  obtain ⟨g, t0, ht⟩ := ht
  --> g : 0 ≤ γ;  t0 : 0 ≤ t;  ht : t = 1 ∨ t ≤ γ
  have main {k l r a} (hr : Leg k r) (ha : Leg l a) (f : l ≤ 28) (h : ∀ p, t * (r p * ga p) ^ 2 ≤ 1 - ga p ^ 2 + γ) :
      Pos (fun _ x y q => g4 x y q * (1 - t * (r x * r (x + q) * (a y * a (y - q))))) fun p => 1 * (16 * nu * (1 - ga p ^ 2 + γ)) := by
    refine ((((pauli1 hr.pg ha.pg (ha.pg.pow 2).ex).mul t t0).plus (pair1 (fun _ _ => 1) (.const _) (fun _ => 1) (by simp))).mono (bm_ref 1 γ) fun p => ?_).congr
      (by intros; ring) fun _ => rfl
    --> p : V
    --> ⊢ t * ((4 * nu * av fun x => a x ^ 2) * (r p * ga p) ^ 2) + 0 ≤ 1 * (16 * nu * (1 - ga p ^ 2 + γ))
    nlinarith [mul_le_mul (ha.av f) (h p) (by positivity) (by norm_num), nu_pos]
  --> main : ∀ {k l : ℕ} {r a : V → ℝ}, Leg k r → Leg l a → l ≤ 28 → (∀ (p : V), t * (r p * ga p) ^ 2 ≤ 1 - ga p ^ 2 + γ) → Pos (fun x x_1 y q => g4 x_1 y q * (1 - t * (r x_1 * r (x_1 + q) * (a y * a (y - q))))) fun p => 1 * (16 * nu * (1 - ga p ^ 2 + γ))
  obtain rfl | ht := ht
  --> t0 : 0 ≤ 1
  --> main : ∀ {k l : ℕ} {r a : V → ℝ}, Leg k r → Leg l a → l ≤ 28 → (∀ (p : V), 1 * (r p * ga p) ^ 2 ≤ 1 - ga p ^ 2 + γ) → Pos (fun x x_1 y q => g4 x_1 y q * (1 - 1 * …)) …
  --> ⊢ Pos (fun x x_1 y q => g4 x_1 y q * (1 - 1 * …)) …
  · have high {k r} (hr : Leg (k + 1) r) (e : k + 1 ≤ 28) (p) : 1 * (r p * ga p) ^ 2 ≤ 1 - ga p ^ 2 + γ := by
      have z : 0 ≤ ⟪p, p⟫ / 4 := by simp; /-> ⊢ 0 ≤ ‖p‖ ^ 2 / 4 -/ positivity
      have := Real.sum_le_exp_of_nonneg z (k + 2)
      --> this : ∑ i ∈ range (k + 2), (⟪p, p⟫ / 4) ^ i / ↑i.factorial ≤ Real.exp (⟪p, p⟫ / 4)
      rw [sum_range_succ, sum_range_succ', pow_zero, Nat.factorial_zero] at this
      --> this : ∑ k ∈ range k, (⟪p, p⟫ / 4) ^ (k + 1) / ↑(k + 1).factorial + 1 / ↑1 + (⟪p, p⟫ / 4) ^ (k + 1) / ↑(k + 1).factorial ≤ Real.exp (⟪p, p⟫ / 4)
      have s : 0 ≤ ∑ i ∈ range k, (⟪p, p⟫ / 4) ^ (i + 1) / (i + 1).factorial := by positivity
      have u : r p ^ 2 + 1 ≤ Real.exp (⟪p, p⟫ / 4) := by push_cast at this; /-> this : … + 1 / 1 + … ≤ Real.exp (⟪p, p⟫ / 4) -/ linarith [hr.le e p]
      nlinarith [mul_le_mul_of_nonneg_right u (sq_nonneg (ga p)), congrArg (· * ga p) (ga_exp p), ga_le p]
    obtain _ | k := k
    --> hr : Leg 0 r;  e : 0 ≤ 28
    · obtain _ | l := l
      --> ha : Leg 0 a;  f : 0 ≤ 28
      · cases hr; cases ha
        --> ⊢ Pos (fun x x_1 y q => g4 x_1 y q * (1 - 1 * ((fun x => 1) x_1 * (fun x => 1) (x_1 + q) * ((fun x => 1) y * (fun x => 1) (y - q))))) …
        exact (pos_one (bm_ref 1 γ) fun p => by nlinarith [nu_pos, ga_sq_le p]).congr (by simp) fun _ => rfl
      --> ha : Leg (l + 1) a;  f : l + 1 ≤ 28
      · exact (main ha hr e (high ha f)).exch.congr (by intros; simp only [g4, sub_neg_eq_add, ← sub_eq_add_neg]; ring) fun _ => rfl
    --> hr : Leg (k + 1) r;  e : k + 1 ≤ 28
    · exact main hr ha f (high hr e)
  --> ht : t ≤ γ
  · refine main hr ha f fun p => ?_
    --> p : V  ⊢ t * (r p * ga p) ^ 2 ≤ 1 - ga p ^ 2 + γ
    have : (r p * ga p) ^ 2 ≤ 1 := by nlinarith [hr.le1 e p, ga_le p, ga_pos p]
    nlinarith [ga_sq_le p]

lemma ball4 {k l m n t} {b c d : V → ℝ} (ha : Leg k a) (hb : Leg l b) (hc : Leg m c) (hd : Leg n d) (e : k + l + m + n ≤ 28) (ht : Fac γ t) :
    Ball γ 1 fun x y q => g4 x y q * t * (a x * b y * c (x + q) * d (y - q)) := fun σ s => by
  --> ⊢ Pos (fun b_1 x y q => σ b_1 * (fun x y q => g4 x y q * t * (a x * b y * c (x + q) * d (y - q))) x y q + 1 * g4 x y q) fun p => 1 * (16 * nu * (1 - ga p ^ 2 + γ))
  have := ha.pg; have := hb.pg; have := hc.pg; have := hd.pg
  --> this✝² : PG a;  this✝¹ : PG b;  this✝ : PG c;  this : PG d
  have p := pair1 (fun x y => a x * b y + c x * d y) (by fun_prop) (fun b => 1 + σ b) fun b => by linarith [(abs_le.1 (s b)).1]
  --> p : Pos (fun b_1 x y q => (1 + σ b_1) * g4 x y q * ((a x * b y + c x * d y) * (a (x + q) * b (y - q) + c (x + q) * d (y - q)))) fun x => 0
  have q := pair1 (fun x y => a x * b y - c x * d y) (by fun_prop) (fun b => 1 - σ b) fun b => by linarith [(abs_le.1 (s b)).2]
  --> q : Pos (fun b_1 x y q => (1 - σ b_1) * g4 x y q * ((a x * b y - c x * d y) * (a (x + q) * b (y - q) - c (x + q) * d (y - q)))) fun x => 0
  have := ((p.plus q).mul t ht.2.1).plus (((diag_le ha hb (by omega) (by omega) ht).plus (diag_le hc hd (by omega) (by omega) ht)).mul 2 (by simp))
  refine pos_herm (fun z => ?_) ((this.mul (1 / 2) (by simp)).congr (by intros; simp only [g4, add_neg_cancel_right, sub_neg_eq_add, sub_add_cancel]; ring) (by intros; /-> p✝ : V  ⊢ 2 * (1 * (16 * nu * (1 - ga p✝ ^ 2 + γ))) = 1 / 2 * (t * (0 + 0) + 2 * (1 * (16 * nu * (1 - ga p✝ ^ 2 + γ)) + 1 * (16 * nu * (1 - ga p✝ ^ 2 + γ)))) -/ ring))
  --> z : Bool
  --> ⊢ BK fun x y q => σ z * (fun x y q => g4 x y q * t * (a x * b y * c (x + q) * d (y - q))) x y q + 1 * g4 x y q
  have B {a b c d : V → ℝ} (ha : PG a) (hb : PG b) (hc : PG c) (hd : PG d) (t) :=
    ((bm_two ha hb t).comp fun x : V × V × V => (x.1, x.2.1)).mul ((bm_two hc hd 1).comp fun x : V × V × V => (x.1 + x.2.2, x.2.1 - x.2.2))
  --> B : ∀ {a b c d : V → ℝ}, PG a → PG b → PG c → PG d → ∀ (t : ℝ), BM fun x => t * (a (x.1, x.2.1).1 * ga (x.1, x.2.1).1 * (b (x.1, x.2.1).2 * ga (x.1, x.2.1).2)) * (1 * (c (x.1 + x.2.2, x.2.1 - x.2.2).1 * ga (x.1 + x.2.2, x.2.1 - x.2.2).1 * (d (x.1 + x.2.2, x.2.1 - x.2.2).2 * ga (x.1 + x.2.2, x.2.1 - x.2.2).2)))
  unfold BK g4; convert (B ha.pg hb.pg hc.pg hd.pg (σ z * t)).add (B (.const 1) (.const 1) (.const 1) (.const 1) 1) using 2; /-> x✝ : V × V × V  ⊢ (long) -/ ring

lemma ball2 {k l t} {b : V → ℝ} (ha : Leg k a) (hb : Leg l b) (e : k + l ≤ 28) (ht : Fac γ t) :
    Ball γ 2 fun _ y q => ga q * ga y * ga (y - q) * t * (a y * b (y - q)) := fun σ s => by
  --> ⊢ Pos (fun b_1 x y q => σ b_1 * (fun x y q => ga q * ga y * ga (y - q) * t * (a y * b (y - q))) x y q + 2 * g4 x y q) fun p => 2 * (16 * nu * (1 - ga p ^ 2 + γ))
  have := ha.pg; have := hb.pg
  --> this✝ : PG a;  this : PG b
  have T := tail_of (v := 16 * nu) 0 (P := fun z x y => σ z * (a x * ga x * (b y * ga y))) (fun z => bm_two ha.pg hb.pg _) fun r hr => by
    --> r : V → ℝ;  hr : PG r
    --> ⊢ Pos (fun b_1 x y q => ga x * ga (x + q) * (r x * r (x + q)) * (σ b_1 * (a y * ga y * (b (y - q) * ga (y - q))))) fun p => ga p * ga p * (r p * r p) * (16 * nu)
    have p := pair1 (fun x y => r x * (a y + b y)) (by fun_prop) (fun b => 1 + σ b) fun b => by linarith [(abs_le.1 (s b)).1]
    --> p : Pos (fun b_1 x y q => (1 + σ b_1) * g4 x y q * (r x * (a y + b y) * (r (x + q) * (a (y - q) + b (y - q))))) fun x => 0
    have q := pair1 (fun x y => r x * (a y - b y)) (by fun_prop) (fun b => 1 - σ b) fun b => by linarith [(abs_le.1 (s b)).2]
    --> q : Pos (fun b_1 x y q => (1 - σ b_1) * g4 x y q * (r x * (a y - b y) * (r (x + q) * (a (y - q) - b (y - q))))) fun x => 0
    have := (((p.plus q).mul (1 / 2) (by simp)).plus ((pauli1 hr ha.pg (ha.pg.pow 2).ex).plus (pauli1 hr hb.pg (hb.pg.pow 2).ex))).mono
      ((BM.const (32 * nu)).mul (hr.bm.mul hr.bm)) fun p => by
        --> p : V
        --> ⊢ 1 / 2 * (0 + 0) + ((4 * nu * av fun x => a x ^ 2) * (r p * ga p) ^ 2 + (4 * nu * av fun x => b x ^ 2) * (r p * ga p) ^ 2) ≤ 32 * nu * (r p * ga p * (r p * ga p))
        nlinarith [ha.av (by omega), hb.av (by omega), mul_nonneg nu_pos.le (sq_nonneg (r p * ga p))]
    --> this : Pos (fun b_1 x y q => 1 / 2 * ((1 + σ b_1) * g4 x y q * (r x * (a y + b y) * (r (x + q) * (a (y - q) + b (y - q)))) + (1 - σ b_1) * g4 x y q * (r x * (a y - b y) * (r (x + q) * (a (y - q) - b (y - q))))) + (-g4 x y q * (r x * r (x + q) * (a y * a (y - q))) + -g4 x y q * (r x * r (x + q) * (b y * b (y - q))))) fun x => 32 * nu * (r x * ga x * (r x * ga x))
    refine pos_herm (fun z => ?_) (this.congr (by intros; simp only [g4, add_neg_cancel_right, sub_neg_eq_add, sub_add_cancel]; ring) (by intros; /-> p✝ : V  ⊢ 2 * (ga p✝ * ga p✝ * (r p✝ * r p✝) * (16 * nu)) = 32 * nu * (r p✝ * ga p✝ * (r p✝ * ga p✝)) -/ ring))
    --> z : Bool
    --> ⊢ BK fun x y q => ga x * ga (x + q) * (r x * r (x + q)) * (σ z * (a y * ga y * (b (y - q) * ga (y - q))))
    unfold BK
    --> ⊢ BM fun x => (fun x y q => …) x.1 x.2.1 x.2.2
    convert ((bm_two hr hr 1).comp fun x : V × V × V => (x.1, x.1 + x.2.2)).mul ((bm_two ha.pg hb.pg (σ z)).comp fun x : V × V × V => (x.2.1, x.2.1 - x.2.2)) using 2; /-> x✝ : V × V × V  ⊢ … x✝.1 x✝.2.1 x✝.2.2 = 1 * (r (x✝.1, x✝.1 + x✝.2.2).1 * ga (x✝.1, x✝.1 + x✝.2.2).1 * (r (x✝.1, x✝.1 + x✝.2.2).2 * ga (x✝.1, x✝.1 + x✝.2.2).2)) * (σ z * (a (x✝.2.1, x✝.2.1 - x✝.2.2).1 * ga (x✝.2.1, x✝.2.1 - x✝.2.2).1 * (b (x✝.2.1, x✝.2.1 - x✝.2.2).2 * ga (x✝.2.1, x✝.2.1 - x✝.2.2).2))) -/ ring
  --> T : Pos (fun b_1 x y q => R 0 x (x + q) * (σ b_1 * (a y * ga y * (b (y - q) * ga (y - q))))) fun p => R 0 p p * (16 * nu)
  refine (((T.mul t ht.2.1).plus (ball4 .one ha .one hb (by omega) ht σ s)).plus (pair1 (fun _ _ => 1) (.const _) (fun _ => 1) (by simp))
    |>.mono (bm_ref 2 γ) fun p => ?_).congr (by intros; simp [R, g4]; ring) fun _ => rfl
  --> p : V
  --> ⊢ t * (R 0 p p * (16 * nu)) + 1 * (16 * nu * (1 - ga p ^ 2 + γ)) + 0 ≤ 2 * (16 * nu * (1 - ga p ^ 2 + γ))
  have : t * (1 - ga p ^ 2) ≤ 1 - ga p ^ 2 + γ := by obtain ⟨_, _, rfl | _⟩ := ht <;> nlinarith [ga_sq_le p, sq_nonneg (ga p)]
  rw [R_diag, en_zero]; /-> ⊢ t * ((1 - ga p ^ 2 * 1) * (16 * nu)) + 1 * (16 * nu * (1 - ga p ^ 2 + γ)) + 0 ≤ 2 * (16 * nu * (1 - ga p ^ 2 + γ)) -/ nlinarith [nu_pos]

section
variable {ι : Type} [Fintype ι] [DecidableEq ι] (ℓ : ι → V → V → V → V)
/-- The scale, or an inner product of sums or differences of two legs. -/
def Quad (γ : ℝ) (X : K3) : Prop := (∀ x y q, X x y q = γ) ∨
  ∃ (a b c d : ι) (s t : Bool), ∀ x y q, X x y q = ⟪ℓ a x y q + sgn s • ℓ b x y q, ℓ c x y q + sgn t • ℓ d x y q⟫

theorem ball_hull {n M : ℕ} {P : (Fin n → ℝ) → ℝ} {X : Fin n → K3} (g : 0 ≤ γ) (hX : ∀ i, Quad ℓ γ (X i)) (h : Hull M C P)
    (base : ∀ (k : ι → ℕ) (m : ι → V → ℝ) t, (∀ a, Leg (k a) (m a)) → ∑ a, k a ≤ 2 * M → Fac (γ + (γ / 2048) ^ M) t →
      Ball (γ + (γ / 2048) ^ M) D fun x y q => F x y q * t * ∏ a, m a (ℓ a x y q)) :
    Ball (γ + (γ / 2048) ^ M) (C * 2048 ^ M * D) fun x y q => F x y q * P fun i => X i x y q := by
  let Ctl (e j : ℕ) (C : ℝ) (G : K3) := ∀ (k : ι → ℕ) (m : ι → V → ℝ), (∀ a, Leg (k a) (m a)) → ∑ a, k a + e ≤ 2 * M →
    Ball (γ + (γ / 2048) ^ M) C fun x y q => F x y q * (γ / 2048) ^ j * (∏ a, m a (ℓ a x y q)) * G x y q
  have step {e j C G} (h : Ctl e j C G) (a i) : Ctl (e + 1) j C fun x y q => ℓ a x y q i / 12 * G x y q := fun k m l s => by
    --> h✝ : Hull M C✝ P;  e j : ℕ;  G : K3;  h : Ctl e j C G;  a : ι;  i : Fin 3;  k : ι → ℕ;  m : ι → V → ℝ
    --> l : ∀ (a : ι), Leg (k a) (m a);  s : ∑ a, k a + (e + 1) ≤ 2 * M
    --> ⊢ Ball (γ + (γ / 2048) ^ M) C fun x y q => (F x y q * (γ / 2048) ^ j * ∏ a, m a (ℓ a x y q)) * (fun x y q => (ℓ a x y q).ofLp i / 12 * G x y q) x y q
    refine (h (fun b => k b + if b = a then 1 else 0) (fun b p => (if b = a then p i / 12 else 1) * m b p) (fun b => ?_)
      (by simp [sum_add_distrib]; omega)).congr (fun x y q => by rw [prod_mul_distrib]; simp; ring) rfl
    --> b : ι  ⊢ Leg (k b + if b = a then 1 else 0) fun p => (if b = a then p.ofLp i / 12 else 1) * m b p
    split_ifs
    --> h✝ : b = a  ⊢ Leg (k b + 1) fun p => p.ofLp i / 12 * m b p
    · exact (l b).step i
    --> h✝ : ¬b = a  ⊢ Leg (k b + 0) fun p => 1 * m b p
    · simpa using l b
  have main {d C P} (h : Hull d C P) : ∀ j, j + d ≤ M → Ctl (2 * d) j (C * 2048 ^ d * D) fun x y q => P fun i => X i x y q := by
    induction h with
    | @const d c C h =>
      --> h✝ : Hull M C✝¹ P✝;  c : ℝ;  h : |c| ≤ C
      --> ⊢ ∀ (j : ℕ), j + d ≤ M → Ctl (2 * d) j (C * 2048 ^ d * D) fun x y q => (fun x => c) fun i => X i x y q
      intro j e k m l s
      --> j : ℕ;  e : j + d ≤ M;  k : ι → ℕ;  m : ι → V → ℝ;  l : ∀ (a : ι), Leg (k a) (m a)
      --> s : ∑ a, k a + 2 * d ≤ 2 * M
      --> ⊢ Ball (γ + (γ / 2048) ^ M) (C * 2048 ^ d * D) fun x y q => (F x y q * (γ / 2048) ^ j * ∏ a, m a (ℓ a x y q)) * (fun x y q => (fun x => c) fun i => X i x y q) x y q
      refine ((base k m ((γ / 2048) ^ j) l (by omega) ⟨by positivity, by positivity, ?_⟩).smul (D := C * 2048 ^ d)
        (h.trans (le_mul_of_one_le_right ((abs_nonneg c).trans h) (one_le_pow₀ (by norm_num))))).congr (by intros; ring) rfl
      --> ⊢ (γ / 2048) ^ j = 1 ∨ (γ / 2048) ^ j ≤ γ + (γ / 2048) ^ M
      obtain rfl | z := eq_or_ne j 0
      --> e : 0 + d ≤ M  ⊢ (γ / 2048) ^ 0 = 1 ∨ (γ / 2048) ^ 0 ≤ γ + (γ / 2048) ^ M
      · simp
      --> z : j ≠ 0
      have : 0 ≤ (γ / 2048) ^ M := by positivity
      right; obtain a | a := le_total (γ / 2048) 1
      --> a : γ / 2048 ≤ 1  ⊢ (γ / 2048) ^ j ≤ γ + (γ / 2048) ^ M
      · linarith [pow_le_of_le_one (by positivity) a z]
      --> a : 1 ≤ γ / 2048  ⊢ (γ / 2048) ^ j ≤ γ + (γ / 2048) ^ M
      · linarith [pow_le_pow_right₀ a (show j ≤ M by omega)]
    --> h : Hull M C✝¹ P✝;  a✝¹ : Hull d✝ C✝ f✝;  a✝ : Hull d✝ D✝ g✝
    --> a : ∀ (j : ℕ), j + d✝ ≤ M → Ctl (2 * d✝) j (C✝ * 2048 ^ d✝ * D) fun x y q => f✝ fun i => X i x y q
    --> b : ∀ (j : ℕ), j + d✝ ≤ M → Ctl (2 * d✝) j (D✝ * 2048 ^ d✝ * D) fun x y q => g✝ fun i => X i x y q
    --> ⊢ ∀ (j : ℕ), j + d✝ ≤ M → Ctl (2 * d✝) j ((C✝ + D✝) * 2048 ^ d✝ * D) fun x y q => (fun x => f✝ x + g✝ x) fun i => X i x y q
    | add _ _ a b => exact fun j e k m l s => ((a j e k m l s).add (b j e k m l s)).congr (by intros; ring) (by ring)
    | step i _ h =>
      --> h✝ : Hull M C✝¹ P✝;  i : Fin n;  a✝ : Hull d✝ C✝ f✝
      --> h : ∀ (j : ℕ), j + d✝ ≤ M → Ctl (2 * d✝) j (C✝ * 2048 ^ d✝ * D) fun x y q => f✝ fun i => X i x y q
      --> ⊢ ∀ (j : ℕ), j + (d✝ + 1) ≤ M → Ctl (2 * (d✝ + 1)) j (C✝ * 2048 ^ (d✝ + 1) * D) fun x y q => (fun x => x i * f✝ x) fun i => X i x y q
      intro j e k m l s
      --> j : ℕ;  e : j + (d✝ + 1) ≤ M;  k : ι → ℕ;  m : ι → V → ℝ;  l : ∀ (a : ι), Leg (k a) (m a)
      --> s : ∑ a, k a + 2 * (d✝ + 1) ≤ 2 * M
      --> ⊢ Ball (γ + (γ / 2048) ^ M) (C✝ * 2048 ^ (d✝ + 1) * D) fun x y q => (F x y q * (γ / 2048) ^ j * ∏ a, m a (ℓ a x y q)) * (fun x y q => …) x y q
      obtain x | ⟨a, b, c, d, u, v, x⟩ := hX i
      --> x : ∀ (x y q : V), X i x y q = γ
      · exact ((h (j + 1) (by omega) k m l (by omega)).smul (c := 2048) (D := 2048) (by simp)).congr (by intros; simp only [x]; ring) (by ring)
      --> a b c d : ι;  u v : Bool
      --> x : ∀ (x y q : V), X i x y q = ⟪ℓ a x y q + sgn u • ℓ b x y q, ℓ c x y q + sgn v • ℓ d x y q⟫
      have t (a c i) (u v) := (step (step (h j (by omega)) a i) c i k m l (by omega)).smul (c := 144 * sgn u * sgn v) (D := 2048 / 12)
        (by cases u <;> cases v <;> norm_num [sgn])
      --> t : ∀ (a c : ι) (i : Fin 3) (u v : Bool), Ball (γ + (γ / 2048) ^ M) (2048 / 12 * (C✝ * 2048 ^ d✝ * D)) fun x y q => 144 * sgn u * sgn v * ((F x y q * (γ / 2048) ^ j * ∏ a, m a (ℓ a x y q)) * (fun x y q => (ℓ c x y q).ofLp i / 12 * ((ℓ a x y q).ofLp i / 12 * f✝ fun i => X i x y q)) x y q)
      have w (i) := (((t a c i false false).add (t b c i u false)).add (t a d i false v)).add (t b d i u v)
      refine (((w 0).add (w 1)).add (w 2)).congr (fun _ _ _ => ?_) (by ring)
      --> x✝² x✝¹ x✝ : V  ⊢ (long)
      simp only [x, inner3, Fin.sum_univ_three, PiLp.add_apply, PiLp.smul_apply, smul_eq_mul, show sgn false = 1 from rfl]; ring
  simpa using main h 0 (by simp) 0 (fun _ _ => 1) (fun _ => .one) (by simp)
end

end EP
end

/-! ## The integral over scales -/
noncomputable section
namespace EP
open MeasureTheory Finset Filter Topology Real
open scoped RealInnerProductSpace

abbrev half : Measure ℝ := volume.restrict (Set.Ioi 0)
lemma HasInt.ae {α : Type*} [MeasurableSpace α] {μ : Measure α} {f g : α → ℝ} {a b} (h : HasInt μ f a) (e : ∀ᵐ x ∂μ, g x = f x) (k : b = a) :
    HasInt μ g b := ⟨(integrable_congr e).2 h.1, by rw [integral_congr_ae e, h.2, k]⟩
lemma on_half {P : ℝ → Prop} (h : ∀ t, 0 < t → P t) : ∀ᵐ t ∂half, P t := ae_restrict_of_forall_mem measurableSet_Ioi h
lemma int_gamma {a S : ℝ} (ha : 0 < a) (h : 0 < S) : HasInt half (fun t => t ^ (a - 1) * exp (-(S * t))) ((1 / S) ^ a * Gamma a) :=
  have e := Real.integral_rpow_mul_exp_neg_mul_Ioi ha h
  ⟨.of_integral_ne_zero (by rw [e]; positivity), e⟩
def fac (n : ℕ) : ℝ := n.factorial
def gam (n : ℕ) : ℝ := if n = 0 then -2 else odds (n - 1) / 2 ^ (n - 1)
lemma odds_succ (n) : odds (n + 1) = odds n * (2 * n + 1) := by simp [odds, prod_range_succ]
lemma int_fac {S : ℝ} (h : 0 < S) (n) : HasInt half (fun t => exp (-(S * t)) * (t * S) ^ n) (S⁻¹ * fac n) :=
  ((int_gamma (a := n + 1) (by positivity) h).mul (S ^ n)).congr (fun t => by simp; ring) (by
    --> ⊢ S⁻¹ * fac n = S ^ n * ((1 / S) ^ (↑n + 1) * Gamma (↑n + 1))
    rw [Gamma_nat_eq_factorial, rpow_add_one (by positivity), rpow_natCast, fac, one_div, inv_pow]; /-> ⊢ S⁻¹ * ↑n.factorial = S ^ n * ((S ^ n)⁻¹ * S⁻¹ * ↑n.factorial) -/ field_simp)
lemma int_gam {S : ℝ} (h : 0 < S) (n) :
    HasInt half (fun t => (√t ^ 3)⁻¹ * (exp (-(S * t)) * (t * S) ^ n - 0 ^ n)) (√π * √S * gam n) := by
  have s := sqrt_pos.2 h
  --> s : 0 < √S
  have c (t : ℝ) (ht : 0 < t) : √t ^ 3 = t * √t := by rw [pow_succ, sq_sqrt ht.le]
  have A (n : ℕ) : HasInt half (fun t => (√t ^ 3)⁻¹ * (exp (-(S * t)) * (t * S) ^ (n + 1) - 0 ^ (n + 1))) (√π * √S * gam (n + 1)) := by
    refine ((int_gamma (a := n + 1 / 2) (by positivity) h).mul (S ^ (n + 1))).ae (on_half fun t ht => ?_) ?_
    --> t : ℝ;  ht : 0 < t  ⊢ … = S ^ (n + 1) * (t ^ (↑n + 1 / 2 - 1) * rexp (-(S * t)))
    · rw [show (n : ℝ) + 1 / 2 - 1 = n - 1 / 2 by ring, rpow_sub ht, ← sqrt_eq_rpow, c t ht, rpow_natCast]; field_simp; /-> ⊢ rexp (-(t * S)) * (t * S) ^ (n + 1) - 0 ^ (n + 1) = t * rexp (-(t * S)) * S ^ (n + 1) * t ^ n -/ ring
    --> ⊢ √π * √S * gam (n + 1) = S ^ (n + 1) * ((1 / S) ^ (↑n + 1 / 2) * Gamma (↑n + 1 / 2))
    · have : Gamma (n + 1 / 2) = √π * odds n / 2 ^ n := by
        induction n with
        --> ⊢ Gamma (↑0 + 1 / 2) = √π * odds 0 / 2 ^ 0
        | zero => simpa [odds] using Gamma_one_half_eq
        --> a : Gamma (↑n + 1 / 2) = √π * odds n / 2 ^ n
        --> ⊢ Gamma (↑(n + 1) + 1 / 2) = √π * odds (n + 1) / 2 ^ (n + 1)
        | succ n a => rw [Nat.cast_succ, add_right_comm, Gamma_add_one (by positivity), a, odds_succ]; /-> ⊢ (↑n + 1 / 2) * (√π * odds n / 2 ^ n) = √π * (odds n * (2 * ↑n + 1)) / 2 ^ (n + 1) -/ ring
      rw [this, rpow_add (by positivity), ← sqrt_eq_rpow]; simp [gam]; field_simp; rw [sq_sqrt h.le]; /-> ⊢ S * odds n * S ^ n = odds n * S ^ (n + 1) -/ ring
  obtain _ | n := n; swap; /-> ⊢ HasInt half (fun t => (√t ^ 3)⁻¹ * (rexp (-(S * t)) * (t * S) ^ (n + 1) - 0 ^ (n + 1))) (√π * √S * gam (n + 1)) -/ exact A n
  --> ⊢ HasInt half (fun t => (√t ^ 3)⁻¹ * (rexp (-(S * t)) * (t * S) ^ 0 - 0 ^ 0)) (√π * √S * gam 0)
  let G (t : ℝ) := 2 * (1 - exp (-(S * t))) / √t
  have b (t : ℝ) (ht : 0 ≤ t) : 0 ≤ 1 - exp (-(S * t)) ∧ 1 - exp (-(S * t)) ≤ S * t :=
    ⟨by simp; positivity, by linarith [add_one_le_exp (-(S * t))]⟩
  have I : Integrable (fun t => (√t ^ 3)⁻¹ * (1 - exp (-(S * t)))) half := by
    rw [half, ← Set.Ioc_union_Ioi_eq_Ioi zero_le_one]
    --> ⊢ Integrable (fun t => (√t ^ 3)⁻¹ * (1 - rexp (-(S * t)))) (volume.restrict (Set.Ioc 0 1 ∪ Set.Ioi 1))
    refine IntegrableOn.union
      (((intervalIntegral.intervalIntegrable_rpow' (r := -(1 / 2)) (by norm_num)).1.const_mul S).mono' (Measurable.aestronglyMeasurable (by fun_prop)) ?_)
      ((integrableOn_Ioi_rpow_of_lt (a := -(1 + 1 / 2)) (by norm_num) one_pos).mono' (Measurable.aestronglyMeasurable (by fun_prop)) ?_)
    --> ⊢ ∀ᵐ (a : ℝ) ∂volume.restrict (Set.Ioc 0 1), ‖(√a ^ 3)⁻¹ * (1 - rexp (-(S * a)))‖ ≤ S * a ^ (-(1 / 2))
    · refine ae_restrict_of_forall_mem measurableSet_Ioc fun t ⟨ht, _⟩ => ?_
      --> t : ℝ;  x✝ : t ∈ Set.Ioc 0 1;  ht : 0 < t;  right✝ : t ≤ 1
      --> ⊢ ‖(√t ^ 3)⁻¹ * (1 - rexp (-(S * t)))‖ ≤ S * t ^ (-(1 / 2))
      obtain ⟨b, b'⟩ := b t ht.le
      --> b : 0 ≤ 1 - rexp (-(S * t));  b' : 1 - rexp (-(S * t)) ≤ S * t
      rw [norm_of_nonneg (by positivity), rpow_neg ht.le, ← sqrt_eq_rpow, c t ht]
      --> ⊢ (t * √t)⁻¹ * (1 - rexp (-(S * t))) ≤ S * (√t)⁻¹
      exact (mul_le_mul_of_nonneg_left b' (by positivity)).trans_eq (by field_simp)
    --> ⊢ ∀ᵐ (a : ℝ) ∂volume.restrict (Set.Ioi 1), ‖(√a ^ 3)⁻¹ * (1 - rexp (-(S * a)))‖ ≤ a ^ (-(1 + 1 / 2))
    · refine ae_restrict_of_forall_mem measurableSet_Ioi fun t ht => ?_
      --> t : ℝ;  ht : t ∈ Set.Ioi 1  ⊢ ‖(√t ^ 3)⁻¹ * (1 - rexp (-(S * t)))‖ ≤ t ^ (-(1 + 1 / 2))
      have ht : 0 < t := one_pos.trans ht
      obtain ⟨b, b'⟩ := b t ht.le
      --> b : 0 ≤ 1 - rexp (-(S * t));  b' : 1 - rexp (-(S * t)) ≤ S * t
      rw [norm_of_nonneg (by positivity), rpow_neg ht.le, rpow_add ht, ← sqrt_eq_rpow, c t ht, rpow_one]
      --> ⊢ (t * √t)⁻¹ * (1 - rexp (-(S * t))) ≤ (t * √t)⁻¹
      exact mul_le_of_le_one_right (by positivity) (by simp; /-> ⊢ 0 ≤ rexp (-(S * t)) -/ positivity)
  have B := (A 0).mul 2 |>.add ((hasInt I).mul (-1))
  --> B : HasInt half (fun x => 2 * ((√x ^ 3)⁻¹ * (rexp (-(S * x)) * (x * S) ^ (0 + 1) - 0 ^ (0 + 1))) + -1 * ((√x ^ 3)⁻¹ * (1 - rexp (-(S * x))))) (2 * (√π * √S * gam (0 + 1)) + -1 * ∫ (x : ℝ), (√x ^ 3)⁻¹ * (1 - rexp (-(S * x))) ∂half)
  have := B.2.symm.trans <| integral_Ioi_of_hasDerivAt_of_tendsto (f := G) (m := 0) (by
      --> ⊢ ContinuousWithinAt G (Set.Ici 0) 0
      rw [ContinuousWithinAt, show G 0 = 0 by simp [G]]
      --> ⊢ Tendsto G (𝓝[≥] 0) (𝓝 0)
      refine squeeze_zero' (g := fun t => 2 * S * √t) (eventually_nhdsWithin_of_forall fun t ht => by have := (b t ht).1; /-> t : ℝ;  ht : t ∈ Set.Ici 0;  this : 0 ≤ 1 - rexp (-(S * t))  ⊢ 0 ≤ G t -/ positivity)
        (eventually_nhdsWithin_of_forall fun t ht => ?_) (tendsto_nhdsWithin_of_tendsto_nhds (Continuous.tendsto' (by fun_prop) _ _ (by simp)))
      --> t : ℝ;  ht : t ∈ Set.Ici 0  ⊢ G t ≤ 2 * S * √t
      exact div_le_of_le_mul₀ (by positivity) (by positivity) (by rw [mul_assoc _ √t, mul_self_sqrt ht]; /-> ⊢ 2 * (1 - rexp (-(S * t))) ≤ 2 * S * t -/ linarith [(b t ht).2]))
    (fun t (ht : 0 < t) => (((((hasDerivAt_id t).const_mul S).fun_neg.exp.const_sub 1).const_mul 2).fun_div (hasDerivAt_sqrt ht.ne') (by positivity)).congr_deriv (by
      --> t : ℝ;  ht : 0 < t
      --> ⊢ (2 * -(rexp (-(S * id t)) * -(S * 1)) * √t - 2 * (1 - rexp (-(S * id t))) * (1 / (2 * √t))) / √t ^ 2 = 2 * ((√t ^ 3)⁻¹ * (rexp (-(S * t)) * (t * S) ^ (0 + 1) - 0 ^ (0 + 1))) + -1 * ((√t ^ 3)⁻¹ * (1 - rexp (-(S * t))))
      have := sqrt_pos.2 ht; simp only [id]; generalize exp _ = e; field_simp; rw [sq_sqrt ht.le]; ring)) B.1
    ((((tendsto_exp_neg_atTop_nhds_zero.comp (tendsto_id.const_mul_atTop h)).const_sub 1).const_mul 2).div_atTop tendsto_sqrt_atTop)
  --> this : 2 * (√π * √S * gam (0 + 1)) + -1 * ∫ (x : ℝ), (√x ^ 3)⁻¹ * (1 - rexp (-(S * x))) ∂half = 0 - G 0
  refine ((hasInt I).mul (-1)).congr (fun t => by ring) ?_
  --> ⊢ √π * √S * gam 0 = -1 * ∫ (x : ℝ), (√x ^ 3)⁻¹ * (1 - rexp (-(S * x))) ∂half
  simp [G, gam, odds] at this ⊢; /-> this : 2 * (√π * √S) + -∫ (x : ℝ), (√x ^ 3)⁻¹ * (1 - rexp (-(S * x))) ∂half = 0  ⊢ √π * √S * 2 = ∫ (x : ℝ), (√x ^ 3)⁻¹ * (1 - rexp (-(S * x))) ∂half -/ linarith

section
variable {α : Type*} [MeasureSpace α] [SFinite (volume : Measure α)] {D : α → ℝ}
/-- `k` is the integral of `K` over scales, and this commutes with the integral against `D`. -/
def TI (D : α → ℝ) (K : ℝ → α → ℝ) (k : α → ℝ) : Prop :=
  Integrable (fun z : ℝ × α => K z.1 z.2 * D z.2) (half.prod volume) ∧ ∀ a, HasInt half (K · a) (k a)
variable {K K' : ℝ → α → ℝ} {k k' x : α → ℝ}
lemma TI.congr (h : TI D K k) (e : ∀ t, 0 < t → ∀ a, K' t a = K t a) (f : ∀ a, k' a = k a) : TI D K' k' :=
  ⟨h.1.congr ((Measure.quasiMeasurePreserving_fst.ae (on_half e)).mono fun z e => by simp only [e]),
    fun a => (h.2 a).ae (on_half fun t ht => e t ht a) (f a)⟩
lemma TI.add (h : TI D K k) (l : TI D K' k') : TI D (fun t a => K t a + K' t a) fun a => k a + k' a :=
  ⟨by simp only [add_mul]; exact h.1.add l.1, fun a => (h.2 a).add (l.2 a)⟩
lemma TI.mul (h : TI D K k) (b : BM x) : TI D (fun t a => x a * K t a) fun a => x a * k a :=
  ⟨by simp only [mul_assoc]; exact (b.comp Prod.snd).int h.1, fun a => (h.2 a).mul _⟩
lemma TI.has (h : TI D K k) : HasInt half (fun t => ∫ a, K t a * D a) (∫ a, k a * D a) ∧ Integrable fun a => k a * D a := by
  have := (hasInt h.1).right
  --> this : HasInt volume (fun y => ∫ (x : ℝ), K (x, y).1 (x, y).2 * D (x, y).2 ∂half) (∫ (x : ℝ × α), K x.1 x.2 * D x.2 ∂half.prod volume)
  simp only [integral_mul_const, (h.2 _).2] at this
  --> this : HasInt volume (fun y => k y * D y) (∫ (x : ℝ × α), K x.1 x.2 * D x.2 ∂half.prod volume)
  exact ⟨this.2 ▸ (hasInt h.1).left, this.1⟩
lemma TI.of (m : Measurable fun z : ℝ × α => K z.1 z.2 * D z.2) (h : ∀ a, HasInt half (K · a) (k a))
    (i : Integrable fun a => k a * D a) (s : ℝ) (hs : ∀ a t, 0 < t → |K t a| = s * K t a) : TI D K k := by
  refine ⟨(integrable_prod_iff' m.aestronglyMeasurable).2 ⟨ae_of_all _ fun a => (h a).1.mul_const (D a), (i.abs.const_mul |s|).congr (ae_of_all _ fun a => ?_)⟩, h⟩
  --> a : α
  --> ⊢ (fun x => |s| * |k x * D x|) a = (fun y => ∫ (x : ℝ), ‖K (x, y).1 (x, y).2 * D (x, y).2‖ ∂half) a
  have := ((h a).mul s).ae (on_half (hs a)) rfl
  --> this : HasInt half (fun t => |K t a|) (s * k a)
  simp only [norm_eq_abs, abs_mul, integral_mul_const, this.2]
  --> ⊢ |s| * (|k a| * |D a|) = s * k a * |D a|
  rw [← mul_assoc, ← abs_mul, abs_of_nonneg (this.nonneg fun _ => abs_nonneg _)]

/-- A weight on the scales, under which the `n`th power has integral `m n`. -/
structure Rule (D : α → ℝ) (m : ℕ → ℝ) where
  (S C : α → ℝ)
  (A B : ℝ → ℝ)
  base (n) : TI D (fun t a => A t * exp (-(S a * t)) * (t * S a) ^ n - B t * 0 ^ n) fun a => C a * m n
variable {m : ℕ → ℝ} (r : Rule D m)
def Rule.G (n : ℕ) (K : ℝ → α → ℝ) (k : α → ℝ) : Prop :=
  TI D (fun t a => r.A t * exp (-(r.S a * t)) * (t * r.S a) ^ n * K t a - r.B t * 0 ^ n * K 0 a) fun a => r.C a * k a
structure Rule.Lin (X : ℝ → α → ℝ) (x : α → ℝ) : Prop where
  eq : ∀ t a, X t a = t * r.S a * x a
  bm : BM x
variable {r} {n : ℕ}
lemma Rule.G.add (h : r.G n K k) (l : r.G n K' k') : r.G n (fun t a => K t a + K' t a) fun a => k a + k' a :=
  (TI.add h l).congr (by intros; ring) (by intros; /-> a✝ : α  ⊢ r.C a✝ * (fun a => k a + k' a) a✝ = r.C a✝ * k a✝ + r.C a✝ * k' a✝ -/ ring)
lemma Rule.G.mul (h : r.G n K k) (c : ℝ) : r.G n (fun t a => c * K t a) fun a => c * k a :=
  (TI.mul h (.const c)).congr (by intros; ring) (by intros; /-> a✝ : α  ⊢ r.C a✝ * (fun a => c * k a) a✝ = c * (r.C a✝ * k a✝) -/ ring)
lemma Rule.const (c : ℝ) {d} (e : d = n := by omega) : r.G n (fun _ _ => 1 * c) fun _ => m d * c :=
  ((r.base n).mul (.const c)).congr (by intros; ring) (by intros; rw [e]; /-> a✝ : α  ⊢ r.C a✝ * (fun x => m n * c) a✝ = c * (r.C a✝ * m n) -/ ring)
lemma Rule.sum {K : ℕ → ℝ → α → ℝ} {k : ℕ → α → ℝ} {N} (h : ∀ i, r.G n (K i) (k i)) :
    r.G n (fun t a => ∑ i ∈ range N, K i t a) fun a => ∑ i ∈ range N, k i a := by
  induction N with
  --> ⊢ r.G n (fun t a => ∑ i ∈ range 0, K i t a) fun a => ∑ i ∈ range 0, k i a
  | zero => simpa using (h 0).mul 0
  --> a : r.G n (fun t a => ∑ i ∈ range N, K i t a) fun a => ∑ i ∈ range N, k i a
  --> ⊢ r.G n (fun t a => ∑ i ∈ range (N + 1), K i t a) fun a => ∑ i ∈ range (N + 1), k i a
  | succ N a => simpa only [sum_range_succ] using a.add (h N)
lemma Rule.Lin.pow {X} (l : r.Lin X x) (i) (h : r.G (n + i) K k) : r.G n (fun t a => X t a ^ i * K t a) fun a => x a ^ i * k a := by
  have : BM fun a => x a ^ i := by clear h; induction i with | zero => exact .const _ | succ i a => exact a.mul l.2
  exact (TI.mul h this).congr (by intros; simp only [l.1, zero_mul]; cases i <;> ring) (by intros; /-> a✝ : α  ⊢ r.C a✝ * (fun a => x a ^ i * k a) a✝ = x a✝ ^ i * (r.C a✝ * k a✝) -/ ring)
lemma Rule.Lin.horner {X} (l : r.Lin X x) {K : ℕ → ℝ → α → ℝ} {k : ℕ → α → ℝ} {N} (h : ∀ i, r.G (n + i) (K i) (k i)) :
    r.G n (fun t a => ∑ i ∈ range N, X t a ^ i * K i t a) fun a => ∑ i ∈ range N, x a ^ i * k i a := Rule.sum fun i => l.pow i (h i)
lemma Rule.Lin.add (h : r.Lin K k) (l : r.Lin K' k') : r.Lin (fun t a => K t a + K' t a) fun a => k a + k' a :=
  ⟨by simp [h.1, l.1, mul_add], h.2.add l.2⟩
lemma Rule.Lin.mul (h : r.Lin K k) (c : ℝ) : r.Lin (fun t a => c * K t a) fun a => c * k a :=
  ⟨by intros; rw [h.1]; ring, (BM.const c).mul h.2⟩
lemma Rule.Lin.neg (h : r.Lin K k) : r.Lin (fun t a => -K t a) fun a => -k a := by simpa using h.mul (-1)
lemma Rule.Lin.sub (h : r.Lin K k) (l : r.Lin K' k') : r.Lin (fun t a => K t a - K' t a) fun a => k a - k' a := h.add l.neg
lemma Rule.lin (r : Rule D m) (x : α → ℝ) (p : ∀ a, 0 < r.S a) (s : Measurable r.S) (h : ∀ a, |x a| ≤ 8 * r.S a) (mx : Measurable x := by fun_prop) :
    r.Lin (fun t a => t * x a) fun a => x a / r.S a :=
  ⟨fun t a => by have := p a; field_simp, mx.div s, 8, fun a => by rw [abs_div, abs_of_pos (p a), div_le_iff₀ (p a)]; /-> ⊢ |x a| ≤ 8 * r.S a -/ exact h a⟩

abbrev C4 := ℕ → ℕ → ℕ → ℕ → ℝ
abbrev C7 := ℕ → ℕ → ℕ → C4
def one (_ : ℕ) : ℝ := 1
def q4 (c : C4) (d : ℕ) (m : ℕ → ℝ) := p4 (fun i j k l => m (i + j + k + l) * c i j k l) d
def q7 (c : C7) (d : ℕ) (m : ℕ → ℝ) (A a B b e C g : ℝ) : ℝ :=
  p4 (fun i j k l => p3 (fun u v w => m (i + j + k + l + u + v + w) * c i j k l u v w) (d - i - j - k - l) e C g) d A a B b
def chan (c : C7) (d : ℕ) (m : ℕ → ℝ) (cc aa bb ab ac bc g : ℝ) : ℝ :=
  q7 c d m (aa + bb + 2 * ab) (ac + bc) (aa + bb - 2 * ab) (ac - bc) (aa - bb) cc g
def three (c : ℕ → C7) (d : ℕ) (m : ℕ → ℝ) (xx yy zz xy xz yz g : ℝ) : ℝ :=
  chan (c 0) d m xx zz yy yz xz xy g + chan (c 1) d m yy xx zz xz xy yz g + chan (c 2) d m zz xx yy xy xz yz g
def four (c : ℕ → C7) (d : ℕ) (m : ℕ → ℝ) (xx yy zz xy xz yz g : ℝ) : ℝ :=
  three c d m xx yy zz xy xz yz g + three c d m xx yy zz (-xy) (-xz) yz g + three c d m xx yy zz (-xy) xz (-yz) g + three c d m xx yy zz xy (-xz) (-yz) g
def avg (c : C4) (d : ℕ) (m : ℕ → ℝ) (x g : ℝ) : ℝ :=
  ∑ i ∈ range (d + 1), x ^ i * ∑ j ∈ range (d + 1 - i), x ^ (j / 2) * ∑ k ∈ range (d + 1 - i - j), mom j k *
    ∑ l ∈ range (d + 1 - i - j - k), g ^ l * (m (i + j / 2 + l) * c i j k l)
lemma ex_avg (c d) (p : V) (g) : Ex (fun w => p4 c d ⟪p, p⟫ ⟪w, p⟫ ⟪w, w⟫ g) (avg c d one ⟪p, p⟫ g) := by
  unfold p4 p3 avg
  --> ⊢ Ex (fun w => ∑ i ∈ range (d + 1), ⟪p, p⟫ ^ i * ∑ j ∈ range (d + 1 - i), ⟪w, p⟫ ^ j * ∑ k ∈ range (d + 1 - i - j), ⟪w, w⟫ ^ k * (fun i j k => ∑ l ∈ range (d + 1 - i - j - k), g ^ l * c i j k l) i j k) (∑ i ∈ range (d + 1), ⟪p, p⟫ ^ i * ∑ j ∈ range (d + 1 - i), ⟪p, p⟫ ^ (j / 2) * ∑ k ∈ range (d + 1 - i - j), mom j k * ∑ l ∈ range (d + 1 - i - j - k), g ^ l * (one (i + j / 2 + l) * c i j k l))
  refine Ex.sum fun i _ => ?_
  --> i : ℕ;  x✝ : i ∈ range (d + 1)  ⊢ Ex (fun w => …) (⟪p, p⟫ ^ i * …)
  apply Ex.mul; refine Ex.sum fun j _ => ?_
  --> j : ℕ;  x✝ : j ∈ range (d + 1 - i)  ⊢ Ex (fun w => …) (⟪p, p⟫ ^ (j / 2) * …)
  simp only [mul_sum _ _ (_ ^ j), mul_sum _ _ (_ ^ (j / 2)), one, one_mul]
  --> ⊢ Ex (fun w => ∑ i_1 ∈ range (d + 1 - i - j), ⟪w, p⟫ ^ j * (⟪w, w⟫ ^ i_1 * ∑ l ∈ range (d + 1 - i - j - i_1), g ^ l * c i j i_1 l)) (∑ i_1 ∈ range (d + 1 - i - j), ⟪p, p⟫ ^ (j / 2) * (mom j i_1 * ∑ x ∈ range (d + 1 - i - j - i_1), g ^ x * c i j i_1 x))
  exact Ex.sum fun k _ => ((ex_mom p j k).mul (∑ l ∈ range (d + 1 - i - j - k), g ^ l * c i j k l)).congr (by intros; ring) (by ring)

variable {X1 X2 X3 X4 X5 X6 X7 : ℝ → α → ℝ} {x1 x2 x3 x4 x5 x6 x7 : α → ℝ}
lemma Rule.chan {c d} (h1 : r.Lin X1 x1) (h2 : r.Lin X2 x2) (h3 : r.Lin X3 x3) (h4 : r.Lin X4 x4) (h5 : r.Lin X5 x5) (h6 : r.Lin X6 x6) (h7 : r.Lin X7 x7) :
    r.G 0 (fun t a => chan c d one (X1 t a) (X2 t a) (X3 t a) (X4 t a) (X5 t a) (X6 t a) (X7 t a))
      fun a => chan c d m (x1 a) (x2 a) (x3 a) (x4 a) (x5 a) (x6 a) (x7 a) :=
  ((h2.add h3).add (h4.mul 2)).horner fun _ => (h5.add h6).horner fun _ => ((h2.add h3).sub (h4.mul 2)).horner fun _ =>
    (h5.sub h6).horner fun _ => (h2.sub h3).horner fun _ => h1.horner fun _ => h7.horner fun _ => Rule.const _
lemma Rule.three {c d} (h1 : r.Lin X1 x1) (h2 : r.Lin X2 x2) (h3 : r.Lin X3 x3) (h4 : r.Lin X4 x4) (h5 : r.Lin X5 x5) (h6 : r.Lin X6 x6) (h7 : r.Lin X7 x7) :
    r.G 0 (fun t a => three c d one (X1 t a) (X2 t a) (X3 t a) (X4 t a) (X5 t a) (X6 t a) (X7 t a))
      fun a => three c d m (x1 a) (x2 a) (x3 a) (x4 a) (x5 a) (x6 a) (x7 a) :=
  ((Rule.chan h1 h3 h2 h6 h5 h4 h7).add (Rule.chan h2 h1 h3 h5 h4 h6 h7)).add (Rule.chan h3 h1 h2 h4 h5 h6 h7)

def facRule (d : Integrable D) (md : Measurable D) (S : α → ℝ) (p : ∀ a, 0 < S a) (s : Measurable S) {c : ℝ} (hc : 0 < c) (h : ∀ a, c ≤ S a) : Rule D fac where
  S := S
  C a := (S a)⁻¹
  A _ := 1
  B _ := 0
  base n := by
    --> ⊢ TI D (fun t a => 1 * rexp (-(S a * t)) * (t * S a) ^ n - 0 * 0 ^ n) fun a => (S a)⁻¹ * fac n
    simp only [one_mul, zero_mul, sub_zero]
    --> ⊢ TI D (fun t a => rexp (-(S a * t)) * (t * S a) ^ n) fun a => (S a)⁻¹ * fac n
    exact .of (by fun_prop) (fun a => int_fac (p a) n) (BM.int (.mul ⟨by fun_prop, c⁻¹, fun a => by
      --> a : α  ⊢ |(fun a => (S a)⁻¹) a| ≤ c⁻¹
      rw [abs_inv, abs_of_pos (p a)]; exact inv_anti₀ hc (h a)⟩ (.const _)) d) 1 fun a t ht => by have := p a; rw [one_mul, abs_of_pos]; /-> a : α;  t : ℝ;  ht : 0 < t;  this : 0 < S a  ⊢ 0 < rexp (-(S a * t)) * (t * S a) ^ n -/ positivity

lemma ti_four (d : Integrable D) (md : Measurable D) {c : ℝ} (hc : 0 < c) {Φ M}
    (z : ∀ xx yy zz xy xz yz, four Φ M fac xx yy zz xy xz yz (1 - (xx + yy + zz) / 4) = 0)
    (X Y Z : α → V) (mx : Measurable X := by fun_prop) (my : Measurable Y := by fun_prop) (mz : Measurable Z := by fun_prop) :
    TI D (fun t a => exp (-(((⟪X a, X a⟫ + ⟪Y a, Y a⟫ + ⟪Z a, Z a⟫) / 4 + c) * t)) * four Φ M one (t * ⟪X a, X a⟫) (t * ⟪Y a, Y a⟫) (t * ⟪Z a, Z a⟫)
      (t * ⟪X a, Y a⟫) (t * ⟪X a, Z a⟫) (t * ⟪Y a, Z a⟫) (t * c)) fun _ => 0 := by
  let S (a) := (⟪X a, X a⟫ + ⟪Y a, Y a⟫ + ⟪Z a, Z a⟫) / 4 + c
  have h (a) : c ≤ S a := by simp [S]; /-> ⊢ 0 ≤ (‖X a‖ ^ 2 + ‖Y a‖ ^ 2 + ‖Z a‖ ^ 2) / 4 -/ positivity
  have p (a) := hc.trans_le (h a)
  --> p : ∀ (a : α), 0 < S a
  have s : Measurable S := by fun_prop
  let r := facRule d md S p s hc h
  have l (U W : α → V) (u : U = X ∨ U = Y ∨ U = Z := by simp) (w : W = X ∨ W = Y ∨ W = Z := by simp) :=
    r.lin (fun a => ⟪U a, W a⟫) p s (fun a => (abs_real_inner_le_norm _ _).trans (by
      --> U W : α → V;  u : U = X ∨ U = Y ∨ U = Z;  w : W = X ∨ W = Y ∨ W = Z;  a : α
      --> ⊢ ‖U a‖ * ‖W a‖ ≤ 8 * r.S a
      have (U) (u : U = X ∨ U = Y ∨ U = Z) : ‖U a‖ ^ 2 ≤ 8 * S a := by
        simp only [S, real_inner_self_eq_norm_sq]; /-> ⊢ ‖U a‖ ^ 2 ≤ 8 * ((‖X a‖ ^ 2 + ‖Y a‖ ^ 2 + ‖Z a‖ ^ 2) / 4 + c) -/ obtain e | e | e := u <;> rw [e] <;> nlinarith [sq_nonneg ‖X a‖, sq_nonneg ‖Y a‖, sq_nonneg ‖Z a‖]
      change _ ≤ 8 * S a; /-> ⊢ ‖U a‖ * ‖W a‖ ≤ 8 * S a -/ nlinarith [this U u, this W w, sq_nonneg (‖U a‖ - ‖W a‖)]))
      (Measurable.inner (by obtain e | e | e := u <;> rwa [e]) (by obtain e | e | e := w <;> rwa [e]))
  --> l : ∀ (U W : α → V), autoParam (U = X ∨ U = Y ∨ U = Z) ti_four._auto_1_1 → autoParam (W = X ∨ W = Y ∨ W = Z) ti_four._auto_1_3 → r.Lin (fun t a => t * ⟪U a, W a⟫) fun a => ⟪U a, W a⟫ / r.S a
  have g := r.lin (fun _ => c) p s fun a => by change _ ≤ 8 * S a; rw [abs_of_pos hc]; /-> a : α  ⊢ c ≤ 8 * S a -/ linarith [h a]
  --> g : r.Lin (fun t a => t * c) fun a => c / r.S a
  have t {X4 X5 X6 x4 x5 x6} (a : r.Lin X4 x4) (b : r.Lin X5 x5) (e : r.Lin X6 x6) := Rule.three (c := Φ) (d := M) (l X X) (l Y Y) (l Z Z) a b e g
  --> t : ∀ {X4 X5 X6 : ℝ → α → ℝ} {x4 x5 x6 : α → ℝ}, r.Lin X4 x4 → r.Lin X5 x5 → r.Lin X6 x6 → r.G 0 (fun t a => three Φ M one (t * ⟪X a, X a⟫) (t * ⟪Y a, Y a⟫) (t * ⟪Z a, Z a⟫) (X4 t a) (X5 t a) (X6 t a) (t * c)) fun a => three Φ M fac (⟪X a, X a⟫ / r.S a) (⟪Y a, Y a⟫ / r.S a) (⟪Z a, Z a⟫ / r.S a) (x4 a) (x5 a) (x6 a) (c / r.S a)
  have a := l X Y; have b := l X Z; have e := l Y Z
  --> a : r.Lin (fun t a => t * ⟪X a, Y a⟫) fun a => ⟪X a, Y a⟫ / r.S a
  --> b : r.Lin (fun t a => t * ⟪X a, Z a⟫) fun a => ⟪X a, Z a⟫ / r.S a
  --> e : r.Lin (fun t a => t * ⟪Y a, Z a⟫) fun a => ⟪Y a, Z a⟫ / r.S a
  refine TI.congr ((((t a b e).add (t a.neg b.neg e)).add (t a.neg b e.neg)).add (t a b.neg e.neg)) (fun t _ a => ?_) fun a => ?_
  --> t : ℝ;  x✝ : 0 < t;  a : α  ⊢ (long)
  · simp only [r, facRule, S, four]; ring
  --> a : α  ⊢ (long)
  · refine (mul_eq_zero_of_right _ ?_).symm
    have : c / r.S a = 1 - (⟪X a, X a⟫ / r.S a + ⟪Y a, Y a⟫ / r.S a + ⟪Z a, Z a⟫ / r.S a) / 4 := by
      have := p a; simp only [r, facRule]; field_simp; simp only [S]; /-> this : 0 < S a  ⊢ c * 4 = ((⟪X a, X a⟫ + ⟪Y a, Y a⟫ + ⟪Z a, Z a⟫) / 4 + c) * 4 - (⟪X a, X a⟫ + ⟪Y a, Y a⟫ + ⟪Z a, Z a⟫) -/ ring
    simp only [this]; exact z ..

lemma ti_q4 (d : Integrable D) (md : Measurable D) {c : ℝ} (hc : 0 < c) (Φ M) (S x y z : α → ℝ) (b : ∀ a, |x a| ≤ 8 * S a ∧ |y a| ≤ 8 * S a ∧ |z a| ≤ 8 * S a)
    (s : Measurable S := by fun_prop) (mx : Measurable x := by fun_prop) (my : Measurable y := by fun_prop) (mz : Measurable z := by fun_prop) :
    TI D (fun t a => exp (-((S a + c) * t)) * p4 Φ M (t * x a) (t * y a) (t * z a) (t * c))
      fun a => (S a + c)⁻¹ * q4 Φ M fac (x a / (S a + c)) (y a / (S a + c)) (z a / (S a + c)) (c / (S a + c)) := by
  have h (a) : c ≤ S a + c := by linarith [(b a).1, abs_nonneg (x a)]
  have p (a) := hc.trans_le (h a)
  --> p : ∀ (a : α), 0 < S a + c
  let r := facRule d md _ p (s.add_const c) hc h
  have l (x : α → ℝ) (m : Measurable x) (k : ∀ a, |x a| ≤ 8 * (S a + c)) := r.lin x p (s.add_const c) k m
  --> l : ∀ (x : α → ℝ), Measurable x → (∀ (a : α), |x a| ≤ 8 * (S a + c)) → r.Lin (fun t a => t * x a) fun a => x a / r.S a
  have : r.G 0 (fun t a => q4 Φ M one (t * x a) (t * y a) (t * z a) (t * c)) fun a => q4 Φ M fac (x a / r.S a) (y a / r.S a) (z a / r.S a) (c / r.S a) :=
    (l x mx fun a => by linarith [(b a).1]).horner fun _ => (l y my fun a => by linarith [(b a).2.1]).horner fun _ =>
    (l z mz fun a => by linarith [(b a).2.2]).horner fun _ => (l (fun _ => c) measurable_const fun a => by rw [abs_of_pos hc]; linarith [h a]).horner fun _ => Rule.const _
  exact TI.congr this (by simp [r, facRule, q4, one]) fun _ => rfl

lemma ti_avg (md : Measurable D) {c κ : ℝ} (hc : 0 < c) (hκ : 1 / 8 ≤ κ) (Q M) (x0 : ∀ a, 0 ≤ x a) (mx : Measurable x)
    (d : Integrable D) (dx : Integrable fun a => x a * D a) :
    TI D (fun t a => (√t ^ 3)⁻¹ * (exp (-((κ * x a + c) * t)) * avg Q M one (t * x a) (t * c) - avg Q M one 0 0))
      fun a => √π * (√(κ * x a + c) * avg Q M gam (x a / (κ * x a + c)) (c / (κ * x a + c))) := by
  have p (a) : 0 < κ * x a + c := by nlinarith [x0 a]
  let r : Rule D gam := ⟨fun a => κ * x a + c, fun a => √π * √(κ * x a + c), fun t => (√t ^ 3)⁻¹, fun t => (√t ^ 3)⁻¹, fun n => by
    --> n : ℕ
    --> ⊢ TI D (fun t a => (√t ^ 3)⁻¹ * rexp (-((κ * x a + c) * t)) * (t * (κ * x a + c)) ^ n - (√t ^ 3)⁻¹ * 0 ^ n) fun a => √π * √(κ * x a + c) * gam n
    refine (TI.of (K := fun t a => _) (by fun_prop) (fun a => int_gam (p a) n) ?_ (if n = 0 then -1 else 1) fun a t ht => ?_).congr (by intros; ring) fun _ => rfl
    --> ⊢ Integrable (fun a => √π * √(κ * x a + c) * gam n * D a) volume
    · have : Integrable fun a => √(κ * x a + c) * D a :=
        ((dx.const_mul κ).add (d.const_mul (c + 1))).mono (Measurable.aestronglyMeasurable (by fun_prop)) (ae_of_all _ fun a => by
          --> a : α  ⊢ ‖√(κ * x a + c) * D a‖ ≤ ‖((fun x_1 => κ * (x x_1 * D x_1)) + fun x => (c + 1) * D x) a‖
          simp only [Pi.add_apply, ← mul_assoc, ← add_mul, norm_mul, norm_eq_abs]; gcongr ?_ * _
          --> ⊢ |√(κ * x a + c)| ≤ |κ * x a + (c + 1)|
          exact abs_le_abs_of_nonneg (sqrt_nonneg _) (by nlinarith [sq_sqrt (p a).le, sq_nonneg (√(κ * x a + c) - 1)]))
      convert this.const_mul (√π * gam n) using 2; /-> x✝ : α  ⊢ √π * √(κ * x x✝ + c) * gam n * D x✝ = √π * gam n * (√(κ * x x✝ + c) * D x✝) -/ ring
    --> a : α;  t : ℝ;  ht : 0 < t
    --> ⊢ |(√t ^ 3)⁻¹ * (rexp (-((κ * x a + c) * t)) * (t * (κ * x a + c)) ^ n - 0 ^ n)| = (if n = 0 then -1 else 1) * ((√t ^ 3)⁻¹ * (rexp (-((κ * x a + c) * t)) * (t * (κ * x a + c)) ^ n - 0 ^ n))
    · have := p a; split_ifs with e
      --> this : 0 < κ * x a + c;  e : n = 0
      --> ⊢ |(√t ^ 3)⁻¹ * (rexp (-((κ * x a + c) * t)) * (t * (κ * x a + c)) ^ n - 0 ^ n)| = -1 * ((√t ^ 3)⁻¹ * (rexp (-((κ * x a + c) * t)) * (t * (κ * x a + c)) ^ n - 0 ^ n))
      · rw [neg_one_mul]; /-> ⊢ |(√t ^ 3)⁻¹ * (rexp (-((κ * x a + c) * t)) * (t * (κ * x a + c)) ^ n - 0 ^ n)| = -((√t ^ 3)⁻¹ * (rexp (-((κ * x a + c) * t)) * (t * (κ * x a + c)) ^ n - 0 ^ n)) -/ exact abs_of_nonpos (mul_nonpos_of_nonneg_of_nonpos (by positivity) (by simp [e]; /-> ⊢ 0 ≤ (κ * x a + c) * t -/ positivity))
      --> this : 0 < κ * x a + c;  e : ¬n = 0
      --> ⊢ |(√t ^ 3)⁻¹ * (rexp (-((κ * x a + c) * t)) * (t * (κ * x a + c)) ^ n - 0 ^ n)| = 1 * ((√t ^ 3)⁻¹ * (rexp (-((κ * x a + c) * t)) * (t * (κ * x a + c)) ^ n - 0 ^ n))
      · rw [zero_pow e, sub_zero, one_mul, abs_of_nonneg]; /-> ⊢ 0 ≤ (√t ^ 3)⁻¹ * (rexp (-((κ * x a + c) * t)) * (t * (κ * x a + c)) ^ n) -/ positivity⟩
  have s : Measurable fun a => κ * x a + c := by fun_prop
  have l := r.lin x p s fun a => by simp only [r]; rw [abs_of_nonneg (x0 a)]; /-> a : α  ⊢ x a ≤ 8 * (κ * x a + c) -/ nlinarith [x0 a]
  --> l : r.Lin (fun t a => t * x a) fun a => x a / r.S a
  have g := r.lin (fun _ => c) p s fun a => by simp only [r]; rw [abs_of_pos hc]; /-> a : α  ⊢ c ≤ 8 * (κ * x a + c) -/ nlinarith [x0 a]
  --> g : r.Lin (fun t a => t * c) fun a => c / r.S a
  have : r.G 0 (fun t a => avg Q M one (t * x a) (t * c)) fun a => avg Q M gam (x a / r.S a) (c / r.S a) :=
    l.horner fun _ => Rule.sum fun _ => l.pow _ (Rule.sum fun _ => (g.horner fun _ => Rule.const _).mul _)
  exact TI.congr this (by intros; simp only [r, zero_mul]; ring) fun _ => (mul_assoc ..).symm
end

lemma int_lorentz {c : ℝ} (hc : 0 < c) (j : ℕ) :
    HasInt volume (fun q : V => (c / (⟪q, q⟫ / 2 + c)) ^ (j + 1) / ⟪q, q⟫) (2 * π ^ 2 * √(2 * c) * (odds j / (2 ^ j * fac j))) := by
  obtain ⟨s, hs, rfl⟩ : ∃ s, 0 < s ∧ c = s ^ 2 / 2 := ⟨√(2 * c), by positivity, by rw [sq_sqrt (by positivity)]; /-> ⊢ c = 2 * c / 2 -/ ring⟩
  --> ⊢ HasInt volume (fun q => (s ^ 2 / 2 / (⟪q, q⟫ / 2 + s ^ 2 / 2)) ^ (j + 1) / ⟪q, q⟫) (2 * π ^ 2 * √(2 * (s ^ 2 / 2)) * (odds j / (2 ^ j * fac j)))
  rw [mul_div_cancel₀ _ two_ne_zero, sqrt_sq hs.le]
  --> ⊢ HasInt volume … (2 * π ^ 2 * s * (odds j / (2 ^ j * fac j)))
  let f (x : ℝ) := s ^ 2 / (x ^ 2 + s ^ 2)
  obtain ⟨G, z, d, l⟩ : ∃ G : ℝ → ℝ, G 0 = 0 ∧ (∀ x, HasDerivAt G (f x ^ (j + 1)) x) ∧ Tendsto G atTop (𝓝 (s * (π / 2) * (odds j / (2 ^ j * fac j)))) := by
    induction j with
    | zero =>
      --> ⊢ ∃ G, G 0 = 0 ∧ (∀ (x : ℝ), HasDerivAt G (f x ^ (0 + 1)) x) ∧ Tendsto G atTop (𝓝 (s * (π / 2) * (odds 0 / (2 ^ 0 * fac 0))))
      refine ⟨fun x => s * arctan (x / s), by simp, fun x => (((hasDerivAt_id x).div_const s).arctan.const_mul s).congr_deriv (by simp [f]; field_simp; ring), ?_⟩
      --> ⊢ Tendsto (fun x => s * arctan (x / s)) atTop (𝓝 (s * (π / 2) * (odds 0 / (2 ^ 0 * fac 0))))
      simpa [odds, fac] using ((tendsto_arctan_atTop.mono_right nhdsWithin_le_nhds).comp (tendsto_id.atTop_div_const hs)).const_mul s
    | succ j a =>
      --> a : ∃ G, G 0 = 0 ∧ (∀ (x : ℝ), HasDerivAt G (f x ^ (j + 1)) x) ∧ Tendsto G atTop (𝓝 (s * (π / 2) * (odds j / (2 ^ j * fac j))))
      --> ⊢ ∃ G, G 0 = 0 ∧ (∀ (x : ℝ), HasDerivAt G (f x ^ (j + 1 + 1)) x) ∧ Tendsto G atTop (𝓝 (s * (π / 2) * (odds (j + 1) / (2 ^ (j + 1) * fac (j + 1)))))
      obtain ⟨G, z, d, l⟩ := a
      --> G : ℝ → ℝ;  z : G 0 = 0;  d : ∀ (x : ℝ), HasDerivAt G (f x ^ (j + 1)) x
      --> l : Tendsto G atTop (𝓝 (s * (π / 2) * (odds j / (2 ^ j * fac j))))
      have df (x) : HasDerivAt f (-2 * x * f x ^ 2 / s ^ 2) x :=
        ((hasDerivAt_const x (s ^ 2)).fun_div ((hasDerivAt_pow 2 x).add_const (s ^ 2)) (by positivity)).congr_deriv (by simp [f]; /-> x : ℝ  ⊢ -(s ^ 2 * (2 * x)) / (x ^ 2 + s ^ 2) ^ 2 = -(2 * x * (s ^ 2 / (x ^ 2 + s ^ 2)) ^ 2) / s ^ 2 -/ field_simp)
      have t : Tendsto (fun x => x * f x ^ (j + 1)) atTop (𝓝 0) :=
        squeeze_zero' (g := fun x => s ^ 2 / x) ((eventually_gt_atTop 0).mono fun x h => by positivity) ((eventually_gt_atTop 0).mono fun x h =>
          (mul_le_mul_of_nonneg_left (pow_le_of_le_one (by positivity) (div_le_one_of_le₀ (by simp; positivity) (by positivity)) j.succ_ne_zero) h.le).trans (by
            --> x : ℝ;  h : 0 < x  ⊢ x * (s ^ 2 / (x ^ 2 + s ^ 2)) ≤ s ^ 2 / x
            field_simp; simp; positivity)) (tendsto_id.const_div_atTop _)
      refine ⟨fun x => ((2 * j + 1) * G x + x * f x ^ (j + 1)) / (2 * j + 2), by simp [z], fun x =>
        ((((d x).const_mul _).fun_add ((hasDerivAt_id x).fun_mul ((df x).fun_pow _))).div_const _).congr_deriv ?_, ?_⟩
      --> x : ℝ
      --> ⊢ ((2 * ↑j + 1) * f x ^ (j + 1) + (1 * f x ^ (j + 1) + id x * (↑(j + 1) * f x ^ (j + 1 - 1) * (-2 * x * f x ^ 2 / s ^ 2)))) / (2 * ↑j + 2) = f x ^ (j + 1 + 1)
      · simp only [id, Nat.add_sub_cancel, pow_succ (f x)]; generalize f x ^ j = u; simp only [f]; push_cast; field_simp; /-> u : ℝ  ⊢ u * ((2 * ↑j + 1) * (x ^ 2 + s ^ 2) + (x ^ 2 + s ^ 2 + -(2 * x ^ 2 * (↑j + 1)))) = 2 * u * s ^ 2 * (↑j + 1) -/ ring
      --> ⊢ Tendsto (fun x => ((2 * ↑j + 1) * G x + x * f x ^ (j + 1)) / (2 * ↑j + 2)) atTop …
      · convert ((l.const_mul (2 * j + 1 : ℝ)).add t).div_const (2 * j + 2) using 2
        --> ⊢ s * (π / 2) * … = ((2 * ↑j + 1) * (s * (π / 2) * (odds j / (2 ^ j * fac j))) + 0) / (2 * ↑j + 2)
        simp only [odds_succ, fac, Nat.factorial_succ]; push_cast; field_simp; /-> ⊢ s * π * 2 * odds j * (2 * ↑j + 1) * 2 ^ j = 2 ^ (j + 1) * (s * π * odds j * (2 * ↑j + 1) + 2 * ↑j.factorial * 2 ^ j * 0) -/ ring
  have e : ∫ q : V, (s ^ 2 / 2 / (⟪q, q⟫ / 2 + s ^ 2 / 2)) ^ (j + 1) / ⟪q, q⟫ = 2 * π ^ 2 * s * (odds j / (2 ^ j * fac j)) := by
    simp only [real_inner_self_eq_norm_sq]
    --> ⊢ ∫ (q : V), (s ^ 2 / 2 / (‖q‖ ^ 2 / 2 + s ^ 2 / 2)) ^ (j + 1) / ‖q‖ ^ 2 = …
    rw [integral_fun_norm_addHaar volume fun r => (s ^ 2 / 2 / (r ^ 2 / 2 + s ^ 2 / 2)) ^ (j + 1) / r ^ 2,
      integral_congr_ae (g := fun x => f x ^ (j + 1)) (on_half fun t ht => by simp [f]; /-> t : ℝ;  ht : 0 < t  ⊢ t ^ 2 * ((s ^ 2 / 2 / (t ^ 2 / 2 + s ^ 2 / 2)) ^ (j + 1) / t ^ 2) = (s ^ 2 / (t ^ 2 + s ^ 2)) ^ (j + 1) -/ field_simp),
      integral_Ioi_of_hasDerivAt_of_nonneg' (fun x _ => d x) (fun _ _ => by positivity) l, z]
    --> ⊢ Module.finrank ℝ V • volume.real (Metric.ball 0 1) • (s * (π / 2) * (odds j / (2 ^ j * fac j)) - 0) = …
    simp [Measure.real]; rw [ENNReal.toReal_ofReal (by positivity)]; /-> ⊢ 3 * (π * 4 / 3 * (s * (π / 2) * (odds j / (2 ^ j * fac j)))) = 2 * π ^ 2 * s * (odds j / (2 ^ j * fac j)) -/ ring
  exact ⟨.of_integral_ne_zero (by rw [e]; unfold odds fac; positivity), e⟩

end EP
end

/-! ## From momentum space back to the statement -/
noncomputable section
namespace EP
open MeasureTheory Finset Real SchwartzMap
open scoped RealInnerProductSpace FourierTransform LineDeriv

def St.F (S : St) (i j : Fin S.N) (q : V) : ℝ := ∫ p, S.D i j (q, p)
/-- The claim for real wave functions in momentum space. -/
def Bound (m μ : ℝ) : Prop := ∀ S : St, ∃ v : Fin S.N → Fin S.N → ℝ,
  (∀ i j, i ≠ j → HasInt volume (fun q => S.F i j q / ⟪q, q⟫) (v i j)) ∧
  0 ≤ ∑ i, ∑ j, if i = j then (∫ p : S.Ω, ‖p i‖ ^ 2 * S.φ p ^ 2) / (2 * m) + μ * ∫ p, S.φ p ^ 2
    else charge (S.kind i) * charge (S.kind j) * v i j / (4 * π ^ 2)

variable {N : ℕ}
abbrev Big (N : ℕ) := PiLp 2 fun _ : Fin N => V
def eqv (N : ℕ) : Big N ≃L[ℝ] (Fin N → V) := PiLp.continuousLinearEquiv 2 ℝ _
def dot (x p : Fin N → V) : ℝ := ∑ i, ⟪x i, p i⟫
def shrink (E : Type) [NormedAddCommGroup E] [NormedSpace ℝ E] : E ≃L[ℝ] E :=
  ContinuousLinearEquiv.smulLeft (Units.mk0 (2 * π)⁻¹ (inv_pos.2 two_pi_pos).ne')
def freq (N : ℕ) : (Fin N → V) ≃L[ℝ] Big N :=
  (eqv N).symm.trans (shrink (Big N))
def FT (f : 𝓢(Fin N → V, ℂ)) : 𝓢(Fin N → V, ℂ) :=
  compCLMOfContinuousLinearEquiv ℝ (freq N) (𝓕 (compCLMOfContinuousLinearEquiv ℝ (eqv N) f))
lemma inner_freq (x : Big N) (p) : ⟪x, freq N p⟫ = (2 * π)⁻¹ * dot (eqv N x) p := inner_smul_right x _ _
lemma haar_equiv {E F : Type*} [NormedAddCommGroup E] [NormedSpace ℝ E] [FiniteDimensional ℝ E] [MeasurableSpace E] [BorelSpace E]
    [NormedAddCommGroup F] [NormedSpace ℝ F] [FiniteDimensional ℝ F] [MeasurableSpace F] [BorelSpace F]
    (μ : Measure E) (ν : Measure F) [μ.IsAddHaarMeasure] [ν.IsAddHaarMeasure] (e : E ≃L[ℝ] F) :
    ∃ κ : ℝ, 0 < κ ∧ ∀ g : F → ℂ, ∫ x, g (e x) ∂μ = κ * ∫ y, g y ∂ν := by
  have h := (μ.map e).isAddLeftInvariant_eq_smul ν
  --> h : Measure.map (⇑e) μ = (Measure.map (⇑e) μ).addHaarScalarFactor ν • ν
  have p := (μ.map e).addHaarScalarFactor_pos_of_isAddHaarMeasure ν
  --> p : 0 < (Measure.map (⇑e) μ).addHaarScalarFactor ν
  generalize (μ.map e).addHaarScalarFactor ν = κ at h p
  --> κ : NNReal;  h : Measure.map (⇑e) μ = κ • ν;  p : 0 < κ
  refine ⟨κ, p, fun g => (e.toHomeomorph.measurableEmbedding.integral_map g).symm.trans ?_⟩
  --> g : F → ℂ  ⊢ ∫ (y : F), g y ∂Measure.map (⇑e.toHomeomorph) μ = ↑↑κ * ∫ (y : F), g y ∂ν
  change ∫ y, g y ∂μ.map e = _
  --> ⊢ ∫ (y : F), g y ∂Measure.map (⇑e) μ = ↑↑κ * ∫ (y : F), g y ∂ν
  rw [h, integral_smul_nnreal_measure, NNReal.smul_def, Complex.real_smul]
lemma FT_eq (N) : ∃ κ : ℂ, ∀ (f : 𝓢(Fin N → V, ℂ)) p, FT f p = κ * ∫ x, Complex.exp ((-dot x p : ℝ) * Complex.I) * f x := by
  obtain ⟨κ, -, h⟩ := haar_equiv volume volume (eqv N)
  --> κ : ℝ;  h : ∀ (g : (Fin N → V) → ℂ), ∫ (x : Big N), g ((eqv N) x) = ↑κ * ∫ (y : Fin N → V), g y
  refine ⟨κ, fun f p => ?_⟩
  --> f : 𝓢(Fin N → V, ℂ);  p : Fin N → V
  --> ⊢ (FT f) p = ↑κ * ∫ (x : Fin N → V), Complex.exp (↑(-dot x p) * Complex.I) * f x
  rw [← h]; refine (fourier_eq' (fun x => f (eqv N x)) (freq N p)).trans ?_
  --> ⊢ ∫ (v : Big N), Complex.exp (↑(-2 * π * ⟪v, (freq N) p⟫) * Complex.I) • f ((eqv N) v) = ∫ (x : Big N), Complex.exp (↑(-dot ((eqv N) x) p) * Complex.I) * f ((eqv N) x)
  congr; ext x; rw [inner_freq, smul_eq_mul]; congr 4; /-> x : Big N  ⊢ -2 * π * ((2 * π)⁻¹ * dot ((eqv N) x) p) = -dot ((eqv N) x) p -/ field_simp
lemma plancherel (N) : ∃ κ : ℝ, 0 < κ ∧ ∀ f g : 𝓢(Fin N → V, ℂ),
    HasInt volume (fun p => (FT f p).re * (FT g p).re + (FT f p).im * (FT g p).im) (κ * ∫ x, (f x).re * (g x).re + (f x).im * (g x).im) := by
  obtain ⟨κ, a, h⟩ := haar_equiv volume volume (eqv N)
  --> κ : ℝ;  a : 0 < κ
  --> h : ∀ (g : (Fin N → V) → ℂ), ∫ (x : Big N), g ((eqv N) x) = ↑κ * ∫ (y : Fin N → V), g y
  obtain ⟨κ', b, k⟩ := haar_equiv volume volume (freq N)
  --> κ' : ℝ;  b : 0 < κ'
  --> k : ∀ (g : Big N → ℂ), ∫ (x : Fin N → V), g ((freq N) x) = ↑κ' * ∫ (y : Big N), g y
  have : (volume : Measure (Fin N → V)).HasTemperateGrowth := Measure.IsAddHaarMeasure.instHasTemperateGrowth (h := (inferInstance : (volume : Measure (Fin N → V)).IsAddHaarMeasure))
  have R (f g : 𝓢(Fin N → V, ℂ)) : HasInt volume (fun x => (f x).re * (g x).re + (f x).im * (g x).im) (∫ x, inner ℂ (f x) (g x)).re := by
    have I : Integrable fun x => inner ℂ (f x) (g x) := (g.integrable.norm.const_mul (SchwartzMap.seminorm ℝ 0 0 f)).mono'
      (f.continuous.inner g.continuous).aestronglyMeasurable (ae_of_all _ fun x => (norm_inner_le_norm _ _).trans (by gcongr; /-> x : Fin N → V  ⊢ ‖f x‖ ≤ (SchwartzMap.seminorm ℝ 0 0) f -/ exact norm_le_seminorm ℝ f x))
    exact HasInt.congr ⟨I.re, integral_re I⟩ (fun x => by simp [mul_comm]) rfl
  refine ⟨κ' * κ, by positivity, fun f g => (R (FT f) (FT g)).congr (fun _ => rfl) ?_⟩
  --> f g : 𝓢(Fin N → V, ℂ)  ⊢ κ' * κ * … = (∫ (x : Fin N → V), inner ℂ ((FT f) x) ((FT g) x)).re
  have : ∫ p, inner ℂ (FT f p) (FT g p) = κ' * (κ * ∫ x, inner ℂ (f x) (g x)) := by
    rw [← h]
    --> ⊢ … = ↑κ' * ∫ (x : Big N), inner ℂ (f ((eqv N) x)) (g ((eqv N) x))
    exact (k _).trans (congrArg _ (integral_inner_fourier_fourier (compCLMOfContinuousLinearEquiv ℝ (eqv N) f) (compCLMOfContinuousLinearEquiv ℝ (eqv N) g)))
  rw [this, (R f g).2, Complex.re_ofReal_mul, Complex.re_ofReal_mul, mul_assoc]
lemma FT_deriv (f : 𝓢(Fin N → V, ℂ)) (m p : Fin N → V) : FT (∂_{m} f) p = Complex.I * dot m p * FT f p := by
  have : compCLMOfContinuousLinearEquiv ℝ (eqv N) (∂_{m} f) = ∂_{(eqv N).symm m} (compCLMOfContinuousLinearEquiv ℝ (eqv N) f) := by
    rw [lineDerivOp_compCLMOfContinuousLinearEquiv]; /-> ⊢ … = … (∂_{(eqv N) ((eqv N).symm m)} f) -/ simp
  --> this : (compCLMOfContinuousLinearEquiv ℝ (eqv N)) (∂_{m} f) = ∂_{(eqv N).symm m} ((compCLMOfContinuousLinearEquiv ℝ (eqv N)) f)
  have t : (inner ℝ · ((eqv N).symm m)).HasTemperateGrowth := ((innerSL ℝ).flip _).hasTemperateGrowth
  simp only [FT, this, fourier_lineDerivOp_eq, compCLMOfContinuousLinearEquiv_apply, Function.comp_apply, SchwartzMap.smul_apply, smulLeftCLM_apply_apply t]
  --> ⊢ (2 * ↑π * Complex.I) • ⟪(freq N) p, (eqv N).symm m⟫ • (𝓕 ((compCLMOfContinuousLinearEquiv ℝ (eqv N)) f)) ((freq N) p) = Complex.I * ↑(dot m p) * (𝓕 ((compCLMOfContinuousLinearEquiv ℝ (eqv N)) f)) ((freq N) p)
  rw [real_inner_comm, inner_freq]; simp; /-> ⊢ 2 * ↑π * Complex.I * ((↑π)⁻¹ * 2⁻¹ * ↑(dot m p) * …) = … -/ field_simp

lemma FT_anti (f : 𝓢(Fin N → V, ℂ)) (σ : Equiv.Perm (Fin N)) (h : ∀ x, f (x ∘ σ) = -f x) (p : Fin N → V) : FT f (p ∘ σ) = -FT f p := by
  obtain ⟨κ, eq⟩ := FT_eq N
  --> κ : ℂ
  --> eq : ∀ (f : 𝓢(Fin N → V, ℂ)) (p : Fin N → V), (FT f) p = κ * ∫ (x : Fin N → V), Complex.exp (↑(-dot x p) * Complex.I) * f x
  rw [eq, eq, ← mul_neg, ← integral_neg, ← (St.mp_perm σ).integral_comp (MeasurableEquiv.arrowCongr' σ.symm (.refl V)).measurableEmbedding]
  --> ⊢ κ * ∫ (x : Fin N → V), Complex.exp (↑(-dot (x ∘ ⇑σ) (p ∘ ⇑σ)) * Complex.I) * f (x ∘ ⇑σ) ∂volume = κ * ∫ (a : Fin N → V), -(Complex.exp (↑(-dot a p) * Complex.I) * f a)
  refine congrArg _ (integral_congr_ae (ae_of_all _ fun x => ?_))
  --> x : Fin N → V  ⊢ (fun x => …) x = (fun a => …) x
  simp only [h, dot, Function.comp_apply, Equiv.sum_comp σ fun k => ⟪x k, p k⟫, mul_neg]
attribute [irreducible] FT
lemma decay (f : 𝓢(Fin N → V, ℂ)) (L : ℂ →L[ℝ] ℝ) (k : ℕ) : ∃ C, ∀ p, (1 + ‖p‖) ^ k * |L (f p)| ≤ C := by
  obtain ⟨C, h⟩ : ∃ C, ∀ p, (1 + ‖p‖) ^ k * ‖iteratedFDeriv ℝ 0 f p‖ ≤ C := ⟨_, one_add_le_sup_seminorm_apply (𝕜 := ℝ) (m := (k, 0)) le_rfl le_rfl f⟩
  refine ⟨‖L‖ * C, fun p => le_trans ?_ (mul_le_mul_of_nonneg_left (h p) (norm_nonneg L))⟩
  --> p : Fin N → V  ⊢ (1 + ‖p‖) ^ k * |L (f p)| ≤ ‖L‖ * ((1 + ‖p‖) ^ k * ‖iteratedFDeriv ℝ 0 (⇑f) p‖)
  rw [norm_iteratedFDeriv_zero, mul_left_comm]; gcongr; /-> ⊢ |L (f p)| ≤ ‖L‖ * ‖f p‖ -/ exact L.le_opNorm _

lemma gauss_cos {t : ℝ} (h : 0 < t) (r : V) : ∫ q : V, exp (-t * ‖q‖ ^ 2) * cos ⟪r, q⟫ = √(π / t) ^ 3 * exp (-‖r‖ ^ 2 / (4 * t)) := by
  have := integral_re (GaussianFourier.integrable_cexp_neg_mul_sq_norm_add (b := t) h Complex.I r)
  --> this : ∫ (x : V), RCLike.re (Complex.exp (-↑t * ↑‖x‖ ^ 2 + Complex.I * ↑⟪r, x⟫)) = RCLike.re (∫ (x : V), Complex.exp (-↑t * ↑‖x‖ ^ 2 + Complex.I * ↑⟪r, x⟫))
  rw [GaussianFourier.integral_cexp_neg_mul_sq_norm_add h] at this
  --> this : … = RCLike.re ((↑π / ↑t) ^ (↑(Module.finrank ℝ V) / 2) * Complex.exp (Complex.I ^ 2 * ↑‖r‖ ^ 2 / (4 * ↑t)))
  convert this using 1
  --> ⊢ … = ∫ (x : V), RCLike.re (Complex.exp (-↑t * ↑‖x‖ ^ 2 + Complex.I * ↑⟪r, x⟫))
  · congr; ext q; /-> q : V  ⊢ rexp (-t * ‖q‖ ^ 2) * cos ⟪r, q⟫ = RCLike.re (Complex.exp (-↑t * ↑‖q‖ ^ 2 + Complex.I * ↑⟪r, q⟫)) -/ simp [Complex.exp_re, ← Complex.ofReal_pow]
  --> ⊢ … = RCLike.re ((↑π / ↑t) ^ (↑(Module.finrank ℝ V) / 2) * Complex.exp (Complex.I ^ 2 * ↑‖r‖ ^ 2 / (4 * ↑t)))
  · rw [← Complex.ofReal_re (_ * _), sqrt_eq_rpow, ← rpow_mul_natCast (by positivity), Complex.ofReal_mul, Complex.ofReal_cpow (by positivity)]
    --> ⊢ (↑(π / t) ^ ↑(1 / 2 * ↑3) * ↑(rexp (-‖r‖ ^ 2 / (4 * t)))).re = …
    congr 1; simp; /-> ⊢ (↑π / ↑t) ^ (2⁻¹ * 3) = (↑π / ↑t) ^ (3 / 2) -/ norm_num

lemma coulomb_eq {α : Type*} [MeasureSpace α] [SFinite (volume : Measure α)] {ρ : α → ℝ} (i : Integrable ρ) (m : Measurable ρ) (pos : ∀ x, 0 ≤ ρ x)
    {r : α → V} (mr : Measurable r) {v} (h : HasInt volume (fun q : V => (∫ x, cos ⟪r x, q⟫ * ρ x) / ⟪q, q⟫) v) :
    HasInt volume (fun x => ρ x / ‖r x‖) (v / (2 * π ^ 2)) := by
  set F := fun q : V => ∫ x, cos ⟪r x, q⟫ * ρ x with hF
  have mF : Measurable F := (Measurable.stronglyMeasurable (f := fun z : V × α => cos ⟪r z.2, z.1⟫ * ρ z.2) (by fun_prop)).integral_prod_right'.measurable
  have e : ∀ᵐ q : V, HasInt half (fun t => exp (-t * ‖q‖ ^ 2)) (‖q‖ ^ 2)⁻¹ := (Measure.ae_ne volume 0).mono fun q h =>
    (int_fac (S := ‖q‖ ^ 2) (by positivity) 0).congr (by simp [mul_comm]) (by simp [fac])
  have I : Integrable (fun z : ℝ × V => exp (-z.1 * ‖z.2‖ ^ 2) * F z.2) (half.prod volume) :=
    (integrable_prod_iff' (Measurable.aestronglyMeasurable (by fun_prop))).2 ⟨e.mono fun q h => h.1.mul_const (F q), h.1.abs.congr (e.mono fun q h => by
      --> q : V;  h : HasInt half (fun t => rexp (-t * ‖q‖ ^ 2)) (‖q‖ ^ 2)⁻¹
      --> ⊢ (fun a => |(∫ (x : α), cos ⟪r x, a⟫ * ρ x) / ⟪a, a⟫|) q = (fun y => ∫ (x : ℝ), ‖rexp (-(x, y).1 * ‖(x, y).2‖ ^ 2) * F (x, y).2‖ ∂half) q
      simp only [norm_eq_abs, abs_mul, abs_exp, integral_mul_const, h.2]; /-> ⊢ |(∫ (x : α), cos ⟪r x, q⟫ * ρ x) / ⟪q, q⟫| = (‖q‖ ^ 2)⁻¹ * |F q| -/ simp [abs_div, F, inv_mul_eq_div])⟩
  let G (t : ℝ) (x : α) := √(π / t) ^ 3 * exp (-‖r x‖ ^ 2 / (4 * t)) * ρ x
  have A (t) (ht : 0 < t) : HasInt volume (G t) (∫ q, exp (-t * ‖q‖ ^ 2) * F q) := by
    have J : Integrable (fun z : V × α => exp (-t * ‖z.1‖ ^ 2) * cos ⟪r z.2, z.1⟫ * ρ z.2) (volume.prod volume) := by
      convert BM.int (f := fun z : V × α => cos ⟪r z.2, z.1⟫) ⟨by fun_prop, 1, fun _ => abs_cos_le_one _⟩ ((int_gauss ht).mul_prod i) using 2; /-> x✝ : V × α  ⊢ rexp (-t * ‖x✝.1‖ ^ 2) * cos ⟪r x✝.2, x✝.1⟫ * ρ x✝.2 = cos ⟪r x✝.2, x✝.1⟫ * (rexp (-t * ‖x✝.1‖ ^ 2) * ρ x✝.2) -/ ring
    refine (hasInt J).right.congr (fun x => by simp only [integral_mul_const, gauss_cos ht, G]) ?_
    --> ⊢ ∫ (q : V), rexp (-t * ‖q‖ ^ 2) * F q = ∫ (x : V × α), rexp (-t * ‖x.1‖ ^ 2) * cos ⟪r x.2, x.1⟫ * ρ x.2 ∂volume.prod volume
    rw [← (hasInt J).left.2]; /-> ⊢ … = ∫ (x : V), (fun x => ∫ (y : α), rexp (-t * ‖(x, y).1‖ ^ 2) * cos ⟪r (x, y).2, (x, y).1⟫ * ρ (x, y).2) x -/ simp only [mul_assoc, integral_const_mul, F]
  have B : HasInt half (fun t => ∫ x, G t x) v := (hasInt I).left.ae (on_half fun t ht => (A t ht).2)
    (h.unique ((hasInt I).right.ae (e.mono fun q h => by simp only [integral_mul_const, h.2]; simp [F, inv_mul_eq_div]) rfl))
  have J : Integrable (fun z : ℝ × α => G z.1 z.2) (half.prod volume) :=
    (integrable_prod_iff (Measurable.aestronglyMeasurable (by fun_prop))).2 ⟨on_half fun t ht => (A t ht).1, B.1.congr (ae_of_all _ fun t =>
      integral_congr_ae (ae_of_all _ fun x => (abs_of_nonneg (by have := pos x; positivity)).symm))⟩
  refine ((hasInt J).right.mul (2 * π ^ 2)⁻¹).congr (fun x => ?_) (by rw [B.unique (hasInt J).left]; /-> ⊢ (∫ (x : ℝ × α), G x.1 x.2 ∂half.prod volume) / (2 * π ^ 2) = (2 * π ^ 2)⁻¹ * ∫ (x : ℝ × α), G x.1 x.2 ∂half.prod volume -/ ring)
  --> x : α  ⊢ ρ x / ‖r x‖ = (2 * π ^ 2)⁻¹ * ∫ (x_1 : ℝ), G (x_1, x).1 (x_1, x).2 ∂half
  rw [← integral_comp_rpow_Ioi _ (p := -2) (by norm_num), integral_congr_ae (g := fun s => 2 * √π ^ 3 * ρ x * exp (-(‖r x‖ / 2) ^ 2 * s ^ 2)) (on_half fun s hs => ?_),
    integral_const_mul, integral_gaussian_Ioi, sqrt_div pi_pos.le, sqrt_sq (by positivity)]
  --> ⊢ ρ x / ‖r x‖ = (2 * π ^ 2)⁻¹ * (2 * √π ^ 3 * ρ x * (√π / (‖r x‖ / 2) / 2))
  · have := sq_sqrt pi_pos.le; generalize √π = u at this; have : u ≠ 0 := by rintro rfl; /-> this : 0 ^ 2 = π  ⊢ False -/ linarith [pi_pos]
    --> u : ℝ  ⊢ ρ x / ‖r x‖ = (2 * π ^ 2)⁻¹ * (2 * u ^ 3 * ρ x * (u / (‖r x‖ / 2) / 2))
    rw [← ‹u ^ 2 = π›]; /-> ⊢ ρ x / ‖r x‖ = (2 * (u ^ 2) ^ 2)⁻¹ * (2 * u ^ 3 * ρ x * (u / (‖r x‖ / 2) / 2)) -/ field_simp
  --> s : ℝ;  hs : 0 < s
  --> ⊢ (|(-2)| * s ^ (-2 - 1)) • G (s ^ (-2), x).1 (s ^ (-2), x).2 = (fun s => 2 * √π ^ 3 * ρ x * rexp (-(‖r x‖ / 2) ^ 2 * s ^ 2)) s
  · simp only [G, show (-2 - 1 : ℝ) = -3 by norm_num, rpow_neg hs.le, rpow_ofNat, div_inv_eq_mul, sqrt_mul pi_pos.le, sqrt_sq hs.le, abs_neg, abs_two, smul_eq_mul]
    --> ⊢ 2 * (s ^ 3)⁻¹ * ((√π * s) ^ 3 * rexp (-‖r x‖ ^ 2 / (4 * (s ^ 2)⁻¹)) * ρ x) = …
    rw [show -‖r x‖ ^ 2 / (4 * (s ^ 2)⁻¹) = -(‖r x‖ / 2) ^ 2 * s ^ 2 by field_simp; ring]; /-> ⊢ 2 * (s ^ 3)⁻¹ * ((√π * s) ^ 3 * rexp (-(‖r x‖ / 2) ^ 2 * s ^ 2) * ρ x) = … -/ field_simp

lemma int_deriv {ψ : (Fin N → V) → ℝ} (sm : ContDiff ℝ (⊤ : ℕ∞) ψ) (cs : HasCompactSupport ψ) (m) : Integrable fun x => fderiv ℝ ψ x m ^ 2 := by
  have a := sm.continuous_fderiv (by simp)
  --> a : Continuous (fderiv ℝ ψ)
  refine Continuous.integrable_of_hasCompactSupport (by fun_prop) ((cs.fderiv_apply ℝ m).mono ?_)
  --> ⊢ (Function.support fun x => (fderiv ℝ ψ x) m ^ 2) ⊆ Function.support fun x => (fderiv ℝ ψ x) m
  simp

theorem claim_of_bound {m μ : ℝ} (hm : ∀ k, 0 < mass k ∧ mass k ≤ m) (h : Bound m μ) : Claim (-μ) := by
  rintro N kind ψ ⟨sm, cs, anti, norm⟩
  --> N : ℕ;  kind : Fin N → Kind;  ψ : (Fin N → Space) → ℝ;  sm : ContDiff ℝ (↑⊤) ψ
  --> cs : HasCompactSupport ψ
  --> anti : ∀ (i j : Fin N), i ≠ j → kind i = kind j → ∀ (x : Fin N → Space), ψ (x ∘ ⇑(Equiv.swap i j)) = -ψ x
  --> norm : ∫ (x : Fin N → Space), ψ x ^ 2 = 1
  --> ⊢ ↑N * -μ ≤ kinetic kind ψ + ∫ (x : Fin N → Space), coulomb kind x * ψ x ^ 2
  obtain ⟨κ, pos, pl⟩ := plancherel N
  --> κ : ℝ;  pos : 0 < κ
  --> pl : ∀ (f g : 𝓢(Fin N → V, ℂ)), HasInt volume (fun p => ((FT f) p).re * ((FT g) p).re + ((FT f) p).im * ((FT g) p).im) (κ * ∫ (x : Fin N → V), (f x).re * (g x).re + (f x).im * (g x).im)
  obtain ⟨κ', eq⟩ := FT_eq N
  --> κ' : ℂ
  --> eq : ∀ (f : 𝓢(Fin N → V, ℂ)) (p : Fin N → V), (FT f) p = κ' * ∫ (x : Fin N → V), Complex.exp (↑(-dot x p) * Complex.I) * f x
  have sm' : ContDiff ℝ (⊤ : ℕ∞) fun x => (ψ x : ℂ) := Complex.ofRealCLM.contDiff.comp sm
  have cs' : HasCompactSupport fun x => (ψ x : ℂ) := cs.comp_left (g := Complex.ofReal) Complex.ofReal_zero
  obtain ⟨f, hf⟩ : ∃ f : 𝓢(Fin N → V, ℂ), ∀ x, f x = ψ x := ⟨cs'.toSchwartzMap sm', fun _ => rfl⟩
  have an (i j) (a : i ≠ j) (b : kind i = kind j) (p : Fin N → V) : FT f (p ∘ Equiv.swap i j) = -FT f p :=
    FT_anti f _ (fun x => by simp [hf, anti i j a b]) p
  let S (L : ℂ →L[ℝ] ℝ) : St := ⟨N, kind, fun p => L (FT f p), L.continuous.comp (FT f).continuous, decay _ L, fun i j a b p => by rw [an i j a b, map_neg]⟩
  obtain ⟨v, hv, a⟩ := h (S Complex.reCLM)
  --> v : Fin (S Complex.reCLM).N → Fin (S Complex.reCLM).N → ℝ
  --> hv : ∀ (i j : Fin (S Complex.reCLM).N), i ≠ j → HasInt volume (fun q => (S Complex.reCLM).F i j q / ⟪q, q⟫) (v i j)
  --> a : 0 ≤ ∑ i, ∑ j, if i = j then (∫ (p : (S Complex.reCLM).Ω), ‖p i‖ ^ 2 * (S Complex.reCLM).φ p ^ 2) / (2 * m) + μ * ∫ (p : Fin (S Complex.reCLM).N → V), (S Complex.reCLM).φ p ^ 2 else charge ((S Complex.reCLM).kind i) * charge ((S Complex.reCLM).kind j) * v i j / (4 * π ^ 2)
  obtain ⟨w, hw, b⟩ := h (S Complex.imCLM)
  --> w : Fin (S Complex.imCLM).N → Fin (S Complex.imCLM).N → ℝ
  --> hw : ∀ (i j : Fin (S Complex.imCLM).N), i ≠ j → HasInt volume (fun q => (S Complex.imCLM).F i j q / ⟪q, q⟫) (w i j)
  --> b : 0 ≤ ∑ i, ∑ j, if i = j then (∫ (p : (S Complex.imCLM).Ω), ‖p i‖ ^ 2 * (S Complex.imCLM).φ p ^ 2) / (2 * m) + μ * ∫ (p : Fin (S Complex.imCLM).N → V), (S Complex.imCLM).φ p ^ 2 else charge ((S Complex.imCLM).kind i) * charge ((S Complex.imCLM).kind j) * w i j / (4 * π ^ 2)
  have n : (∫ p, (FT f p).re ^ 2) + ∫ p, (FT f p).im ^ 2 = κ :=
    ((hasInt (S Complex.reCLM).int_sq).add (hasInt (S Complex.imCLM).int_sq)).unique (by simpa [hf, ← sq, norm, S] using pl f f)
  let d (i : Fin N) (k : Fin 3) (x) := fderiv ℝ ψ x (Pi.single i (EuclideanSpace.single k 1)) ^ 2
  have di (i k) : Integrable (d i k) := int_deriv sm cs _
  have t (i : Fin N) : (∫ p : Fin N → V, ‖p i‖ ^ 2 * (FT f p).re ^ 2) + ∫ p : Fin N → V, ‖p i‖ ^ 2 * (FT f p).im ^ 2 = ∑ k, κ * ∫ x, d i k x := by
    have e (m x : Fin N → V) : ∂_{m} f x = fderiv ℝ ψ x m := by
      rw [lineDerivOp_apply_eq_fderiv, show ⇑f = Complex.ofRealCLM ∘ ψ from funext hf,
        (Complex.ofRealCLM.hasFDerivAt.comp x (sm.differentiable (by simp) x).hasFDerivAt).fderiv]; /-> ⊢ (Complex.ofRealCLM ∘SL fderiv ℝ ψ x) m = ↑((fderiv ℝ ψ x) m) -/ rfl
    --> e : ∀ (m x : Fin N → V), (∂_{m} f) x = ↑((fderiv ℝ ψ x) m)
    refine ((hasInt ((S Complex.reCLM).int_kin i)).add (hasInt ((S Complex.imCLM).int_kin i))).unique
      ((HasInt.sum (s := univ) fun k _ => pl (∂_{sg i (EuclideanSpace.single k 1)} f) (∂_{sg i (EuclideanSpace.single k 1)} f)).congr (fun p => ?_) (by simp [e, d, sq, sg]))
    --> p : Fin N → V
    --> ⊢ ‖p i‖ ^ 2 * (S Complex.reCLM).φ p ^ 2 + ‖p i‖ ^ 2 * (S Complex.imCLM).φ p ^ 2 = ∑ i_1, (((FT (∂_{sg i (EuclideanSpace.single i_1 1)} f)) p).re * ((FT (∂_{sg i (EuclideanSpace.single i_1 1)} f)) p).re + ((FT (∂_{sg i (EuclideanSpace.single i_1 1)} f)) p).im * ((FT (∂_{sg i (EuclideanSpace.single i_1 1)} f)) p).im)
    have this (k) : dot (sg i (EuclideanSpace.single k 1)) p = p i k := by
      rw [dot, sum_eq_single i] <;> simp +contextual [EuclideanSpace.inner_single_left]
    simp [FT_deriv, this, S, EuclideanSpace.norm_sq_eq, Fin.sum_univ_three]; ring
  have c (i j : Fin N) (e : i ≠ j) : HasInt volume (fun x => ψ x ^ 2 / ‖x i - x j‖) (κ⁻¹ * (v i j + w i j) / (2 * π ^ 2)) := by
    refine coulomb_eq (.of_integral_ne_zero (by simp [norm])) (sm.continuous.pow 2).measurable (fun _ => sq_nonneg _) (by fun_prop)
      ((((hv i j e).add (hw i j e)).mul κ⁻¹).congr (fun q => ?_) rfl)
    --> q : V
    --> ⊢ (∫ (x : Fin N → Space), cos ⟪x i - x j, q⟫ * (ψ ^ 2) x) / ⟪q, q⟫ = κ⁻¹ * ((S Complex.reCLM).F i j q / ⟪q, q⟫ + (S Complex.imCLM).F i j q / ⟪q, q⟫)
    obtain ⟨g, hg⟩ : ∃ g : 𝓢(Fin N → V, ℂ), ∀ x, g x = Complex.exp ((-⟪x i - x j, q⟫ : ℝ) * Complex.I) * ψ x :=
      ⟨cs'.mul_left.toSchwartzMap (((Complex.ofRealCLM.contDiff.comp (((contDiff_apply ℝ V i).sub (contDiff_apply ℝ V j)).inner ℝ contDiff_const).neg).mul contDiff_const).cexp.mul sm'), fun _ => rfl⟩
    have s (p) : FT g p = FT f (p + sg i q - sg j q) := by
      rw [eq, eq]; refine congrArg _ (integral_congr_ae (ae_of_all _ fun x => ?_))
      --> x : Fin N → V
      --> ⊢ (fun x => Complex.exp (↑(-dot x p) * Complex.I) * g x) x = (fun x => Complex.exp (↑(-dot x (p + sg i q - sg j q)) * Complex.I) * f x) x
      dsimp only; rw [hg, hf, ← mul_assoc, ← Complex.exp_add, ← add_mul, ← Complex.ofReal_add]
      --> ⊢ Complex.exp (↑(-dot x p + -⟪x i - x j, q⟫) * Complex.I) * ↑(ψ x) = … * ↑(ψ x)
      refine congrArg (fun r : ℝ => Complex.exp (r * Complex.I) * ψ x) ?_
      --> ⊢ -dot x p + -⟪x i - x j, q⟫ = -dot x (p + sg i q - sg j q)
      simp [dot, inner_add_right, inner_sub_right, inner_sub_left, sum_add_distrib, apply_ite (inner ℝ _)]; /-> ⊢ -∑ i, ⟪x i, p i⟫ + (⟪x j, q⟫ - ⟪x i, q⟫) = ⟪x j, q⟫ - (∑ x_1, ⟪x x_1, p x_1⟫ + ⟪x i, q⟫) -/ ring
    have I (L : ℂ →L[ℝ] ℝ) : HasInt volume (fun p => (S L).D i j (q, p)) ((S L).F i j q) :=
      hasInt (((S L).bm.comp fun p : Fin N → V => p + sg i q - sg j q).int (S L).int)
    rw [← add_div, ((I Complex.reCLM).add (I Complex.imCLM)).unique ((pl g f).congr (fun p => by rw [s]; rfl) rfl), ← mul_div_assoc, inv_mul_cancel_left₀ pos.ne']
    --> ⊢ … = (∫ (x : Fin N → V), (g x).re * (f x).re + (g x).im * (f x).im) / ⟪q, q⟫
    refine congrArg (· / ⟪q, q⟫) ?_
    --> ⊢ ∫ (x : Fin N → Space), cos ⟪x i - x j, q⟫ * (ψ ^ 2) x = ∫ (x : Fin N → V), …
    refine integral_congr_ae (ae_of_all _ fun x => ?_); simp only [hg, hf, Complex.re_mul_ofReal, Complex.exp_ofReal_mul_I_re]; simp; /-> x : Fin N → Space  ⊢ cos ⟪x i - x j, q⟫ * ψ x ^ 2 = cos ⟪x i - x j, q⟫ * ψ x * ψ x -/ ring
  let u (i j : Fin N) := charge (kind i) * charge (kind j) * ∫ x, ψ x ^ 2 / ‖x i - x j‖
  have V : ∫ x, coulomb kind x * ψ x ^ 2 = ∑ i, ∑ j, if j < i then u i j else 0 :=
    ((HasInt.sum (s := univ) fun i _ => HasInt.sum (s := Iio i) fun j h => (hasInt (c i j (mem_Iio.1 h).ne').1).mul (charge (kind i) * charge (kind j))).congr
      (fun x => by simp only [coulomb, sum_mul]; exact sum_congr rfl fun _ _ => sum_congr rfl fun _ _ => by ring) (by simp only [← sum_filter, filter_gt_eq_Iio, u])).2
  have T : kinetic kind ψ = ∑ i, ∑ k, (2 * mass (kind i))⁻¹ * ∫ x, d i k x :=
    ((HasInt.sum fun i _ => HasInt.sum fun k _ => (hasInt (di i k)).mul _).congr (fun x => by simp only [d, inv_mul_eq_div]) rfl).2
  have : 0 ≤ ∑ i, ∑ j, ((if i = j then ∑ k, (2 * m)⁻¹ * (∫ x, d i k x) + μ else 0) + ((if j < i then u i j else 0) + if i < j then u j i else 0) / 2) := by
    refine (mul_nonneg (inv_pos.2 pos).le (add_nonneg a b)).trans_eq ?_
    simp only [S, ← sum_add_distrib, mul_sum, Complex.reCLM_apply, Complex.imCLM_apply]
    refine sum_congr rfl fun i _ => sum_congr rfl fun j _ => ?_
    --> i : Fin N;  x✝¹ : i ∈ univ;  j : Fin N;  x✝ : j ∈ univ  ⊢ (long)
    by_cases e : i = j
    --> e : i = j  ⊢ (long)
    · subst e; simp only [if_true, lt_irrefl, if_false, ← mul_sum] at t ⊢
      --> t : ∀ (i : Fin N), (∫ (p : Fin N → EP.V), ‖p i‖ ^ 2 * ((FT f) p).re ^ 2) + ∫ (p : Fin N → EP.V), ‖p i‖ ^ 2 * ((FT f) p).im ^ 2 = κ * ∑ i_1, ∫ (x : Fin N → Space), d i i_1 x
      --> ⊢ (long)
      rw [inv_mul_eq_iff_eq_mul₀ pos.ne']; linear_combination t i / (2 * m) + μ * n
    --> e : ¬i = j  ⊢ (long)
    · have : ((if j < i then u i j else 0) + if i < j then u j i else 0) = u i j := by
        have : u j i = u i j := by simp only [u, norm_sub_rev, mul_comm]
        obtain l | l := Ne.lt_or_gt e <;> simp [l, l.not_gt, this]
      rw [this]; simp only [u, if_neg e, (c i j e).2]; /-> ⊢ κ⁻¹ * (charge (kind i) * charge (kind j) * v i j / (4 * π ^ 2) + charge (kind i) * charge (kind j) * w i j / (4 * π ^ 2)) = 0 + charge (kind i) * charge (kind j) * (κ⁻¹ * (v i j + w i j) / (2 * π ^ 2)) / 2 -/ ring
  simp only [sum_add_distrib, ← sum_div, sum_ite_eq, mem_univ, if_true, sum_const, card_univ, Fintype.card_fin, nsmul_eq_mul] at this
  --> this : 0 ≤ (∑ x, ∑ k, (2 * m)⁻¹ * ∫ (x_1 : Fin N → Space), d x k x_1) + ↑N * μ + ((∑ x, ∑ x_1, if x_1 < x then u x x_1 else 0) + ∑ x, ∑ x_1, if x < x_1 then u x_1 x else 0) / 2
  rw [sum_comm (f := fun i j => if i < j then u j i else 0), ← V] at this
  --> this : 0 ≤ … + ((∫ (x : Fin N → Space), coulomb kind x * ψ x ^ 2) + ∫ (x : Fin N → Space), coulomb kind x * ψ x ^ 2) / 2
  have : ∑ i, ∑ k, (2 * m)⁻¹ * (∫ x, d i k x) ≤ kinetic kind ψ := by
    rw [T]; refine sum_le_sum fun i _ => sum_le_sum fun k _ => ?_
    --> i : Fin N;  x✝¹ : i ∈ univ;  k : Fin 3;  x✝ : k ∈ univ
    --> ⊢ (2 * m)⁻¹ * ∫ (x : Fin N → Space), d i k x ≤ (2 * mass (kind i))⁻¹ * ∫ (x : Fin N → Space), d i k x
    obtain ⟨_, _⟩ := hm (kind i); /-> left✝ : 0 < mass (kind i);  right✝ : mass (kind i) ≤ m -/ gcongr
  linarith

end EP
end

/-! ## From an inequality at each scale to the bound -/
noncomputable section
namespace EP
open MeasureTheory Finset Real
open scoped RealInnerProductSpace

abbrev F4 := ℝ → ℝ → ℝ → ℝ → ℝ
abbrev F7 := ℝ → ℝ → ℝ → F4
def at4 (G : F4) (a c : V) (γ : ℝ) : ℝ := G ⟪a, a⟫ ⟪a, c⟫ ⟪c, c⟫ γ
def at7 (G : F7) (a b c : V) (γ : ℝ) : ℝ := G ⟪a, a⟫ ⟪a, c⟫ ⟪b, b⟫ ⟪b, c⟫ ⟪a, b⟫ ⟪c, c⟫ γ
def inP (G : F7) (γ : ℝ) : K3 := fun x y q => at7 G (x - y) (x + q - (y - q)) (x + y) γ
def inD (G : F7) (γ : ℝ) : K3 := fun x y q => at7 G (x + (x + q)) (y - q + y) (x - (x + q)) γ
def inT (G : F7) (γ : ℝ) : K3 := fun x y q => at7 G (x + (y - q)) (x + q + y) (x - (y - q)) γ
def inS (G : F4) (γ : ℝ) (u v : V) : ℝ := ga (u - v) * ga u * ga v * at4 G (u + v) (u - v) γ
def finK (Φ : ℕ → C7) (M : ℕ) (γ : ℝ) : K3 := fun x y q =>
  g4 x y q * (inP (q7 (Φ 0) M one) γ x y q + inD (q7 (Φ 1) M one) γ x y q + inT (q7 (Φ 2) M one) γ x y q)

macro "dots" "[" h:Lean.Parser.Tactic.simpLemma,* "]" : tactic => `(tactic|
  simp only [inner_add_left, inner_add_right, inner_sub_left, inner_sub_right, inner_neg_left, inner_neg_right, real_inner_smul_left, real_inner_smul_right, $h,*])

lemma Low.herm {W : Bool → K3} {τ} (h : Pos W τ) : Pos (fun b x y q => W b (x + q) (y - q) (-q)) τ := by
  refine ⟨fun b => BM.comp (h.two b) fun x : V × V × V => (x.1 + x.2.2, x.2.1 - x.2.2, -x.2.2), h.one,
    fun S => (h.le S).trans_eq (sum_congr rfl fun i _ => sum_congr rfl fun j _ => ?_)⟩
  --> S : St;  i : Fin S.N;  x✝¹ : i ∈ univ;  j : Fin S.N;  x✝ : j ∈ univ
  --> ⊢ (if i = j then S.E1 i τ else S.E2 i j (W (S.rel i j))) = if i = j then S.E1 i τ else S.E2 i j (… (S.rel i j))
  split_ifs with e; rfl
  --> e : ¬i = j
  --> ⊢ S.E2 i j (W (S.rel i j)) = S.E2 i j ((fun b x y q => W b (x + q) (y - q) (-q)) (S.rel i j))
  refine ((S.has2 e (h.two _)).comp ((Measure.measurePreserving_neg volume).skew_product (μc := volume) (g := fun q (p : S.Ω) => p + (sg i q - sg j q)) (by fun_prop)
    (ae_of_all _ fun _ => map_add_right_eq_self _ _)) fun z => ?_).2.symm
  --> z : V × S.Ω
  --> ⊢ … (S.rel i j) (z.2 i) (z.2 j) z.1 * S.D i j z = W (S.rel i j) ((-z.1, z.2 + (sg i z.1 - sg j z.1)).2 i) ((-z.1, z.2 + (sg i z.1 - sg j z.1)).2 j) (-z.1, z.2 + (sg i z.1 - sg j z.1)).1 * S.D i j (-z.1, z.2 + (sg i z.1 - sg j z.1))
  same [e, Ne.symm e]

def mand (G : F7) (γ : ℝ) (X Y Z : V) : ℝ := exp (-((⟪X, X⟫ + ⟪Y, Y⟫ + ⟪Z, Z⟫) / 4)) * G ⟪X, X⟫ ⟪Y, Y⟫ ⟪Z, Z⟫ ⟪X, Y⟫ ⟪X, Z⟫ ⟪Y, Z⟫ γ
lemma finK_eq (Φ M γ x y q) : finK Φ M γ x y q = mand (three Φ M one) γ (x + y) (-q) (x - (y - q)) := by
  simp only [finK, mand, three, chan, inP, inD, inT, at7, g4, ga, ← exp_add]
  dots [real_inner_comm x y, real_inner_comm x q, real_inner_comm y q]; ring_nf
lemma finK_four (Φ M γ x y q) : finK Φ M γ x y q + finK Φ M γ y x (-q) + finK Φ M γ (x + q) (y - q) (-q) + finK Φ M γ (y - q) (x + q) q =
    mand (four Φ M one) γ (x + y) (-q) (x - (y - q)) := by
  simp only [finK_eq, mand, four]
  dots [real_inner_comm x y, real_inner_comm x q, real_inner_comm y q]; ring_nf

namespace St
variable (S : St)
lemma bmF (i j) : BM (S.F i j) := by
  obtain ⟨-, C, h⟩ := S.bm
  --> C : ℝ;  h : ∀ (x : Fin S.N → V), |S.φ x| ≤ C
  exact ⟨(Measurable.stronglyMeasurable (f := S.D i j) (by unfold D; fun_prop)).integral_prod_right'.measurable, _, fun q =>
    norm_integral_le_of_norm_le (f := fun p => S.D i j (q, p)) (S.int.abs.const_mul C) (ae_of_all _ fun p => abs_mul_le' (h _) le_rfl)⟩
lemma F_self (i q) : S.F i i q = ∫ p, S.φ p ^ 2 := by simp [F, D, sq]
lemma F_pos (q) : 0 ≤ ∑ i, ∑ j, sgn (S.rel i j) * S.F i j q := by
  have I (i j) : HasInt volume (fun p => S.φ (p + sg i q) * S.φ (p + sg j q)) (S.F i j q) :=
    (hasInt ((S.bm.comp fun p : S.Ω => p + sg i q - sg j q).int S.int)).comp (measurePreserving_add_right _ (sg j q)) fun p => by abel_nf
  exact (HasInt.sum fun i _ => HasInt.sum fun j _ => (I i j).mul _).nonneg fun p =>
    (mul_self_nonneg (∑ j, charge (S.kind j) * S.φ (p + sg j q))).trans_eq (by
      --> p : Fin S.N → V
      --> ⊢ (∑ j, charge (S.kind j) * S.φ (p + sg j q)) * ∑ j, charge (S.kind j) * S.φ (p + sg j q) = ∑ i, ∑ i_1, sgn (S.rel i i_1) * (S.φ (p + sg i q) * S.φ (p + sg i_1 q))
      rw [sum_mul_sum]; /-> ⊢ ∑ i, ∑ j, charge (S.kind i) * S.φ (p + sg i q) * (charge (S.kind j) * S.φ (p + sg j q)) = … -/ exact sum_congr rfl fun _ _ => sum_congr rfl fun _ _ => by rw [S.sgn_rel]; /-> x✝³ : Fin S.N;  x✝² : x✝³ ∈ univ;  x✝¹ : Fin S.N;  x✝ : x✝¹ ∈ univ  ⊢ charge (S.kind x✝³) * S.φ (p + sg x✝³ q) * (charge (S.kind x✝¹) * S.φ (p + sg x✝¹ q)) = charge (S.kind x✝³) * charge (S.kind x✝¹) * (S.φ (p + sg x✝³ q) * S.φ (p + sg x✝¹ q)) -/ ring)
end St

def oneB (Q : C4) (M : ℕ) (κ c x : ℝ) : ℝ := √(κ * x + c) * avg Q M gam (x / (κ * x + c)) (c / (κ * x + c))
lemma scaled {t : ℝ} (h : 0 < t) (x y : V) : ⟪√t • x, √t • y⟫ = t * ⟪x, y⟫ := by
  rw [real_inner_smul_left, real_inner_smul_right, ← mul_assoc, mul_self_sqrt h.le]

theorem bound_of {M : ℕ} {c w m μ : ℝ} {Φ : Bool → ℕ → C7} {Φs Qb Q0 Q1 Q2 : C4} {a : ℕ → ℝ} (hc : 0 < c) (hw : 0 < w)
    (pos : ∀ γ, 0 ≤ γ → Pos (fun b x y q => finK (Φ b) M γ x y q +
        sgn b * (inS (p4 Φs M) γ x (x + q) + inS (p4 Φs M) γ (y - q) y + ga q ^ 2 * p4 Qb M ⟪q, q⟫ 0 0 γ))
      fun p => nu * (avg Q0 M one 0 γ + exp (-(3 / 8 * ⟪p, p⟫)) * avg Q1 M one ⟪p, p⟫ γ + ga p ^ 2 * avg Q2 M one ⟪p, p⟫ γ))
    (z4 : ∀ b xx yy zz xy xz yz, four (Φ b) M fac xx yy zz xy xz yz (1 - (xx + yy + zz) / 4) = 0)
    (z2 : ∀ x y z, q4 Φs M fac x y z (1 - (x + 3 * z) / 8) + q4 Φs M fac x (-y) z (1 - (x + 3 * z) / 8) = 0)
    (z1 : avg Q0 M one 0 0 + avg Q1 M one 0 0 + avg Q2 M one 0 0 = 0)
    (rest : ∀ f, w - (1 - f) * q4 Qb M fac (2 * (1 - f)) 0 0 f = f * ∑ j ∈ range (M + 1), f ^ j * a j)
    (rest0 : ∀ f, 0 ≤ f → f ≤ 1 → 0 ≤ ∑ j ∈ range (M + 1), f ^ j * a j)
    (le : ∀ x, 0 ≤ x → √2 * (oneB Q0 M 1 c 0 + 2 * √c * ∑ j ∈ range (M + 1), a j * (odds j / (2 ^ j * fac j))
      + oneB Q1 M (3 / 8) c x + oneB Q2 M (1 / 2) c x) ≤ 4 * w * (x / (2 * m) + μ)) : Bound m μ := by
  intro S
  --> S : St
  --> ⊢ ∃ v, (∀ (i j : Fin S.N), i ≠ j → HasInt volume (fun q => S.F i j q / ⟪q, q⟫) (v i j)) ∧ 0 ≤ ∑ i, ∑ j, if i = j then (∫ (p : S.Ω), ‖p i‖ ^ 2 * S.φ p ^ 2) / (2 * m) + μ * ∫ (p : Fin S.N → V), S.φ p ^ 2 else charge (S.kind i) * charge (S.kind j) * v i j / (4 * π ^ 2)
  let u0 (q : V) := (⟪q, q⟫ / 2 + c)⁻¹ * q4 Qb M fac (⟪q, q⟫ / (⟪q, q⟫ / 2 + c)) 0 0 (c / (⟪q, q⟫ / 2 + c))
  let τ (p : V) := nu * √π * (oneB Q0 M 1 c 0 + oneB Q1 M (3 / 8) c ⟪p, p⟫ + oneB Q2 M (1 / 2) c ⟪p, p⟫)
  let W (γ : ℝ) (b : Bool) : K3 := fun x y q => mand (four (Φ b) M one) γ (x + y) (-q) (x - (y - q)) / 4 +
    sgn b / 2 * ((inS (p4 Φs M) γ x (x + q) + inS (p4 Φs M) γ (x + q) x) + (inS (p4 Φs M) γ y (y - q) + inS (p4 Φs M) γ (y - q) y)) +
    sgn b * (ga q ^ 2 * p4 Qb M ⟪q, q⟫ 0 0 γ)
  have sym (γ) (g : 0 ≤ γ) := ((((pos γ g).plus (pos γ g).exch).plus ((pos γ g).plus (pos γ g).exch).herm).mul (1 / 4) (by simp)).congr (W' := W γ)
    (fun b x y q => by
      --> γ : ℝ;  g : 0 ≤ γ;  b : Bool;  x y q : V  ⊢ (long)
      simp only [W, ← finK_four, neg_neg, ga_neg, inner_neg_neg, sub_neg_eq_add, ← sub_eq_add_neg, add_sub_cancel_right, sub_add_cancel]; ring) fun _ => rfl
  have md (i j) : Measurable (S.D i j) := by unfold St.D; /-> ⊢ Measurable fun z => S.φ (z.2 + sg i z.1 - sg j z.1) * S.φ z.2 -/ fun_prop
  have gs (q : V) : ga q ^ 2 = exp (-(⟪q, q⟫ / 2)) := by rw [ga_sq]; simp; /-> ⊢ 2⁻¹ * ‖q‖ ^ 2 = ‖q‖ ^ 2 / 2 -/ ring
  have two (i j) (e : i ≠ j) : TI (S.D i j) (fun t z => exp (-(c * t)) * W (t * c) (S.rel i j) (√t • z.2 i) (√t • z.2 j) (√t • z.1)) fun z => sgn (S.rel i j) * u0 z.1 := by
    have A := ti_four (S.intD e) (md i j) hc (z4 (S.rel i j)) (fun z => z.2 i + z.2 j) (fun z => -z.1) fun z => z.2 i - (z.2 j - z.1)
    --> A : TI (S.D i j) (fun t a => rexp (-(((⟪a.2 i + a.2 j, a.2 i + a.2 j⟫ + ⟪-a.1, -a.1⟫ + ⟪a.2 i - (a.2 j - a.1), a.2 i - (a.2 j - a.1)⟫) / 4 + c) * t)) * four (Φ (S.rel i j)) M one (t * ⟪a.2 i + a.2 j, a.2 i + a.2 j⟫) (t * ⟪-a.1, -a.1⟫) (t * ⟪a.2 i - (a.2 j - a.1), a.2 i - (a.2 j - a.1)⟫) (t * ⟪a.2 i + a.2 j, -a.1⟫) (t * ⟪a.2 i + a.2 j, a.2 i - (a.2 j - a.1)⟫) (t * ⟪-a.1, a.2 i - (a.2 j - a.1)⟫) (t * c)) fun x => 0
    have B (u v : V × S.Ω → V) (mu : Measurable u) (mv : Measurable v) :
        TI (S.D i j) (fun t z => exp (-(c * t)) * (inS (p4 Φs M) (t * c) (√t • u z) (√t • v z) + inS (p4 Φs M) (t * c) (√t • v z) (√t • u z))) fun _ => 0 := by
      have b (s : Bool) (a c : V) : |⟪a, a⟫| ≤ 8 * ((⟪a, a⟫ + 3 * ⟪c, c⟫) / 8) ∧ |sgn s * ⟪a, c⟫| ≤ 8 * ((⟪a, a⟫ + 3 * ⟪c, c⟫) / 8) ∧ |⟪c, c⟫| ≤ 8 * ((⟪a, a⟫ + 3 * ⟪c, c⟫) / 8) := by
        have := abs_real_inner_le_norm a c
        --> this : |⟪a, c⟫| ≤ ‖a‖ * ‖c‖
        cases s <;> simp [sgn] <;> refine ⟨?_, ?_, ?_⟩ <;> nlinarith only [this, sq_nonneg ‖a‖, sq_nonneg ‖c‖, sq_nonneg (‖a‖ - ‖c‖)]
      have T (s) := ti_q4 (S.intD e) (md i j) hc Φs M _ _ _ _ fun z => b s (u z + v z) (u z - v z)
      refine ((T false).add (T true)).congr (fun t ht z => ?_) fun z => ?_
      --> t : ℝ;  ht : 0 < t;  z : V × S.Ω
      --> ⊢ … = rexp (-(((⟪u z + v z, u z + v z⟫ + 3 * ⟪u z - v z, u z - v z⟫) / 8 + c) * t)) * p4 Φs M (t * ⟪u z + v z, u z + v z⟫) (t * (sgn false * ⟪u z + v z, u z - v z⟫)) (t * ⟪u z - v z, u z - v z⟫) (t * c) + rexp (-(((⟪u z + v z, u z + v z⟫ + 3 * ⟪u z - v z, u z - v z⟫) / 8 + c) * t)) * p4 Φs M (t * ⟪u z + v z, u z + v z⟫) (t * (sgn true * ⟪u z + v z, u z - v z⟫)) (t * ⟪u z - v z, u z - v z⟫) (t * c)
      · have (u v : V) : ga (u - v) * ga u * ga v = exp (-((⟪u + v, u + v⟫ + 3 * ⟪u - v, u - v⟫) / 8)) := by
          simp only [ga, ← exp_add]; dots []; /-> ⊢ rexp (-(⟪u, u⟫ - ⟪v, u⟫ - (⟪u, v⟫ - ⟪v, v⟫)) / 4 + -⟪u, u⟫ / 4 + -⟪v, v⟫ / 4) = rexp (-((⟪u, u⟫ + ⟪v, u⟫ + (⟪u, v⟫ + ⟪v, v⟫) + 3 * (⟪u, u⟫ - ⟪v, u⟫ - (⟪u, v⟫ - ⟪v, v⟫))) / 8)) -/ ring_nf
        simp only [inS, this, at4]; simp only [← smul_add, ← smul_sub, scaled ht]
        --> ⊢ rexp (-(c * t)) * (rexp (-((t * ⟪u z + v z, u z + v z⟫ + 3 * (t * ⟪u z - v z, u z - v z⟫)) / 8)) * p4 Φs M (t * ⟪u z + v z, u z + v z⟫) (t * ⟪u z + v z, u z - v z⟫) (t * ⟪u z - v z, u z - v z⟫) (t * c) + rexp (-((t * ⟪v z + u z, v z + u z⟫ + 3 * (t * ⟪v z - u z, v z - u z⟫)) / 8)) * p4 Φs M (t * ⟪v z + u z, v z + u z⟫) (t * ⟪v z + u z, v z - u z⟫) (t * ⟪v z - u z, v z - u z⟫) (t * c)) = …
        rw [add_comm (v z), ← neg_sub (u z) (v z), inner_neg_neg, inner_neg_right, mul_add]
        --> ⊢ rexp (-(c * t)) * (… * …) + rexp (-(c * t)) * (rexp (-((t * ⟪u z + v z, u z + v z⟫ + 3 * (t * ⟪u z - v z, u z - v z⟫)) / 8)) * p4 Φs M (t * ⟪u z + v z, u z + v z⟫) (t * -⟪u z + v z, u z - v z⟫) (t * ⟪u z - v z, u z - v z⟫) (t * c)) = …
        simp only [← mul_assoc, ← exp_add, sgn, cond]; /-> ⊢ rexp (-(c * t) + -((t * ⟪u z + v z, u z + v z⟫ + 3 * t * ⟪u z - v z, u z - v z⟫) / 8)) * … + rexp (-(c * t) + -((t * ⟪u z + v z, u z + v z⟫ + 3 * t * ⟪u z - v z, u z - v z⟫) / 8)) * … = … * p4 Φs M (t * ⟪u z + v z, u z + v z⟫) (t * 1 * ⟪u z + v z, u z - v z⟫) (t * ⟪u z - v z, u z - v z⟫) (t * c) + … * p4 Φs M (t * ⟪u z + v z, u z + v z⟫) (t * -1 * ⟪u z + v z, u z - v z⟫) (t * ⟪u z - v z, u z - v z⟫) (t * c) -/ ring_nf
      --> z : V × S.Ω  ⊢ (long)
      · generalize u z + v z = a; generalize u z - v z = d
        --> rest : ∀ (f : ℝ), w - (1 - f) * q4 Qb M fac (2 * (1 - f)) 0 0 f = f * ∑ j ∈ range (M + 1), f ^ j * a✝ j
        --> rest0 : ∀ (f : ℝ), 0 ≤ f → f ≤ 1 → 0 ≤ ∑ j ∈ range (M + 1), f ^ j * a✝ j
        --> le : ∀ (x : ℝ), 0 ≤ x → √2 * (oneB Q0 M 1 c 0 + 2 * √c * ∑ j ∈ range (M + 1), a✝ j * (odds j / (2 ^ j * fac j)) + oneB Q1 M (3 / 8) c x + oneB Q2 M (1 / 2) c x) ≤ 4 * w * (x / (2 * m) + μ)
        --> a d : V  ⊢ (long)
        have p : 0 < (⟪a, a⟫ + 3 * ⟪d, d⟫) / 8 + c := by simp only [real_inner_self_eq_norm_sq]; /-> ⊢ 0 < (‖a‖ ^ 2 + 3 * ‖d‖ ^ 2) / 8 + c -/ positivity
        generalize h : (⟪a, a⟫ + 3 * ⟪d, d⟫) / 8 + c = s at p
        --> s : ℝ;  h : (⟪a, a⟫ + 3 * ⟪d, d⟫) / 8 + c = s;  p : 0 < s
        --> ⊢ 0 = s⁻¹ * q4 Φs M fac (⟪a, a⟫ / s) (sgn false * ⟪a, d⟫ / s) (⟪d, d⟫ / s) (c / s) + s⁻¹ * q4 Φs M fac (⟪a, a⟫ / s) (sgn true * ⟪a, d⟫ / s) (⟪d, d⟫ / s) (c / s)
        have : c / s = 1 - (⟪a, a⟫ / s + 3 * (⟪d, d⟫ / s)) / 8 := by field_simp; /-> ⊢ c * 8 = s * 8 - (⟪a, a⟫ + 3 * ⟪d, d⟫) -/ linarith only [h]
        simp only [this, sgn, cond, one_mul, neg_mul, neg_div, ← mul_add, z2, mul_zero]
    --> B : ∀ (u v : V × S.Ω → V), Measurable u → Measurable v → TI (S.D i j) (fun t z => rexp (-(c * t)) * (inS (p4 Φs M) (t * c) (√t • u z) (√t • v z) + inS (p4 Φs M) (t * c) (√t • v z) (√t • u z))) fun x => 0
    have C := ti_q4 (S.intD e) (md i j) hc Qb M (fun z => ⟪z.1, z.1⟫ / 2) (fun z => ⟪z.1, z.1⟫) (fun _ => 0) (fun _ => 0) fun z => by
      --> z : V × S.Ω
      --> ⊢ |⟪z.1, z.1⟫| ≤ 8 * (⟪z.1, z.1⟫ / 2) ∧ |0| ≤ 8 * (⟪z.1, z.1⟫ / 2) ∧ |0| ≤ 8 * (⟪z.1, z.1⟫ / 2)
      simp only [real_inner_self_eq_norm_sq, abs_zero, abs_sq]; /-> ⊢ ‖z.1‖ ^ 2 ≤ 8 * (‖z.1‖ ^ 2 / 2) ∧ 0 ≤ 8 * (‖z.1‖ ^ 2 / 2) ∧ 0 ≤ 8 * (‖z.1‖ ^ 2 / 2) -/ refine ⟨?_, ?_, ?_⟩ <;> linarith only [sq_nonneg ‖z.1‖]
    --> C : TI (S.D i j) (fun t a => rexp (-((⟪a.1, a.1⟫ / 2 + c) * t)) * p4 Qb M (t * ⟪a.1, a.1⟫) (t * 0) (t * 0) (t * c)) fun a => (⟪a.1, a.1⟫ / 2 + c)⁻¹ * q4 Qb M fac (⟪a.1, a.1⟫ / (⟪a.1, a.1⟫ / 2 + c)) (0 / (⟪a.1, a.1⟫ / 2 + c)) (0 / (⟪a.1, a.1⟫ / 2 + c)) (c / (⟪a.1, a.1⟫ / 2 + c))
    refine (((A.mul (.const (1 / 4))).add (((B (·.2 i) (fun z => z.2 i + z.1) (by fun_prop) (by fun_prop)).add
      (B (·.2 j) (fun z => z.2 j - z.1) (by fun_prop) (by fun_prop))).mul (.const (sgn (S.rel i j) / 2)))).add (C.mul (.const (sgn (S.rel i j))))).congr
      (fun t ht z => ?_) fun z => by simp only [u0, zero_div]; /-> z : V × S.Ω  ⊢ sgn (S.rel i j) * ((⟪z.1, z.1⟫ / 2 + c)⁻¹ * q4 Qb M fac (⟪z.1, z.1⟫ / (⟪z.1, z.1⟫ / 2 + c)) 0 0 (c / (⟪z.1, z.1⟫ / 2 + c))) = 1 / 4 * 0 + sgn (S.rel i j) / 2 * (0 + 0) + sgn (S.rel i j) * ((⟪z.1, z.1⟫ / 2 + c)⁻¹ * q4 Qb M fac (⟪z.1, z.1⟫ / (⟪z.1, z.1⟫ / 2 + c)) 0 0 (c / (⟪z.1, z.1⟫ / 2 + c))) -/ ring
    --> t : ℝ;  ht : 0 < t;  z : V × S.Ω  ⊢ (long)
    simp only [W, mand, gs, ← smul_add, ← smul_sub, ← smul_neg, scaled ht, mul_zero, add_mul _ c, neg_add, exp_add]; ring_nf
  have one (i) := by
    have T (Q κ) (h : (1 / 8 : ℝ) ≤ κ) := ti_avg (D := fun p => S.φ p ^ 2) (x := fun p : S.Ω => ⟪p i, p i⟫) (by fun_prop) hc h Q M
      (fun _ => real_inner_self_nonneg) (by fun_prop) S.int_sq (by simpa only [real_inner_self_eq_norm_sq] using S.int_kin i)
    --> i : Fin S.N
    --> T : ∀ (Q : C4) (κ : ℝ), 1 / 8 ≤ κ → TI (fun p => S.φ p ^ 2) (fun t a => (√t ^ 3)⁻¹ * (rexp (-((κ * ⟪a i, a i⟫ + c) * t)) * avg Q M one (t * ⟪a i, a i⟫) (t * c) - avg Q M one 0 0)) fun a => √π * (√(κ * ⟪a i, a i⟫ + c) * avg Q M gam (⟪a i, a i⟫ / (κ * ⟪a i, a i⟫ + c)) (c / (κ * ⟪a i, a i⟫ + c)))
    exact (((ti_avg (D := fun p => S.φ p ^ 2) (x := fun _ => 0) (κ := 1) (by fun_prop) hc (by norm_num) Q0 M (fun _ => le_rfl) (by fun_prop) S.int_sq (by simp)).add
      (T Q1 (3 / 8) (by norm_num))).add (T Q2 (1 / 2) (by norm_num))).mul (.const nu)
  have first : 0 ≤ ∑ i, ∑ j, if i = j then ∫ p : S.Ω, τ (p i) * S.φ p ^ 2 else ∫ z, sgn (S.rel i j) * u0 z.1 * S.D i j z := by
    refine (integral_nonneg_of_ae (μ := half) (on_half fun t ht => (((sym (t * c) (by positivity)).scale (sqrt_pos.2 ht)).mul _ (exp_pos (-(c * t))).le).le S)).trans_eq
      (HasInt.sum fun i _ => HasInt.sum fun j _ => ?_).2
    --> i : Fin S.N;  x✝¹ : i ∈ univ;  j : Fin S.N;  x✝ : j ∈ univ  ⊢ (long)
    split_ifs with e
    --> e : i = j  ⊢ (long)
    · refine ((one i).congr (fun t ht p => ?_) fun p => by simp only [τ, oneB]; ring).has.1
      --> t : ℝ;  ht : 0 < t;  p : Fin S.N → V  ⊢ (long)
      simp only [gs, scaled ht, add_mul _ c, neg_add, exp_add, mul_zero, zero_mul, neg_zero, exp_zero]
      linear_combination (norm := ring_nf) nu * (√t ^ 3)⁻¹ * z1
    --> e : ¬i = j
    --> ⊢ HasInt half (fun x => S.E2 i j ((fun b x_1 y q => rexp (-(c * x)) * W (x * c) b (√x • x_1) (√x • y) (√x • q)) (S.rel i j))) (∫ (z : V × S.Ω), …)
    · exact (two i j e).has.1
  let u (q : V) := ∑ j ∈ range (M + 1), 2 * a j * ((c / (⟪q, q⟫ / 2 + c)) ^ (j + 1) / ⟪q, q⟫)
  have U : HasInt volume u (4 * π ^ 2 * √2 * √c * ∑ j ∈ range (M + 1), a j * (odds j / (2 ^ j * fac j))) :=
    (HasInt.sum fun j _ => (int_lorentz hc j).mul (2 * a j)).congr (fun _ => rfl) (by
      --> ⊢ 4 * π ^ 2 * √2 * √c * ∑ j ∈ range (M + 1), a j * (odds j / (2 ^ j * fac j)) = ∑ i ∈ range (M + 1), 2 * a i * (2 * π ^ 2 * √(2 * c) * (odds i / (2 ^ i * fac i)))
      rw [mul_sum, sqrt_mul zero_le_two]; /-> ⊢ ∑ i ∈ range (M + 1), 4 * π ^ 2 * √2 * √c * (a i * (odds i / (2 ^ i * fac i))) = ∑ i ∈ range (M + 1), 2 * a i * (2 * π ^ 2 * (√2 * √c) * (odds i / (2 ^ i * fac i))) -/ exact sum_congr rfl fun _ _ => by ring)
  have ue (q) : u q = 2 / ⟪q, q⟫ * (c / (⟪q, q⟫ / 2 + c) * ∑ j ∈ range (M + 1), (c / (⟪q, q⟫ / 2 + c)) ^ j * a j) := by
    simp only [u, mul_sum]; /-> ⊢ ∑ j ∈ range (M + 1), 2 * a j * ((c / (⟪q, q⟫ / 2 + c)) ^ (j + 1) / ⟪q, q⟫) = ∑ i ∈ range (M + 1), 2 / ⟪q, q⟫ * (c / (⟪q, q⟫ / 2 + c) * ((c / (⟪q, q⟫ / 2 + c)) ^ i * a i)) -/ exact sum_congr rfl fun _ _ => by rw [pow_succ]; /-> x✝ : x✝¹ ∈ range (M + 1)  ⊢ 2 * a x✝¹ * ((c / (⟪q, q⟫ / 2 + c)) ^ x✝¹ * (c / (⟪q, q⟫ / 2 + c)) / ⟪q, q⟫) = 2 / ⟪q, q⟫ * (c / (⟪q, q⟫ / 2 + c) * ((c / (⟪q, q⟫ / 2 + c)) ^ x✝¹ * a x✝¹)) -/ ring
  have uF (i j) := hasInt ((S.bmF i j).int U.1)
  --> uF : ∀ (i j : Fin S.N), HasInt volume (fun x => S.F i j x * u x) (∫ (x : V), S.F i j x * u x ∂volume)
  have second := (HasInt.sum (s := univ) fun i _ => HasInt.sum (s := univ) fun j _ => (uF i j).mul (sgn (S.rel i j))).nonneg fun q => by
    --> q : V  ⊢ 0 ≤ ∑ i, ∑ i_1, sgn (S.rel i i_1) * (S.F i i_1 q * u q)
    simp only [← mul_assoc, ← sum_mul]; rw [ue]
    --> ⊢ 0 ≤ (∑ i, ∑ i_1, sgn (S.rel i i_1) * S.F i i_1 q) * (2 / ⟪q, q⟫ * (c / (⟪q, q⟫ / 2 + c) * ∑ j ∈ range (M + 1), (c / (⟪q, q⟫ / 2 + c)) ^ j * a j))
    have n := real_inner_self_nonneg (x := q)
    --> n : 0 ≤ ⟪q, q⟫
    have := rest0 (c / (⟪q, q⟫ / 2 + c)) (by positivity) (div_le_one_of_le₀ (by linarith only [n]) (by positivity))
    --> this : 0 ≤ ∑ j ∈ range (M + 1), (c / (⟪q, q⟫ / 2 + c)) ^ j * a j
    exact mul_nonneg (S.F_pos q) (by positivity)
  --> second : 0 ≤ ∑ i, ∑ i_1, sgn (S.rel i i_1) * ∫ (x : V), S.F i i_1 x * u x ∂volume
  refine ⟨fun i j => (2 * w)⁻¹ * ((∫ z, u0 z.1 * S.D i j z) + ∫ q, S.F i j q * u q), fun i j e => ?_, ?_⟩
  --> i j : Fin S.N;  e : i ≠ j
  --> ⊢ HasInt volume (fun q => S.F i j q / ⟪q, q⟫) ((fun i j => (2 * w)⁻¹ * ((∫ (z : V × S.Ω), u0 z.1 * S.D i j z) + ∫ (q : V), S.F i j q * u q)) i j)
  · have : Integrable fun z => u0 z.1 * S.D i j z := ((two i j e).has.2.const_mul (sgn (S.rel i j))).congr (ae_of_all _ fun z => by
      --> z : V × S.Ω
      --> ⊢ (fun x => sgn (S.rel i j) * (sgn (S.rel i j) * u0 x.1 * S.D i j x)) z = (fun z => u0 z.1 * S.D i j z) z
      cases S.rel i j <;> simp only [sgn, cond] <;> ring)
    refine (((HasInt.left (hasInt this)).add (uF i j)).mul _).ae ((Measure.ae_ne volume 0).mono fun q h => ?_) rfl
    --> q : V;  h : q ≠ 0
    --> ⊢ S.F i j q / ⟪q, q⟫ = (2 * w)⁻¹ * ((∫ (y : S.Ω), u0 (q, y).1 * S.D i j (q, y)) + S.F i j q * u q)
    have n := real_inner_self_pos.2 h
    --> n : 0 < ⟪q, q⟫
    simp only [integral_const_mul, ue, ← rest, u0, St.F]
    --> ⊢ (∫ (p : S.Ω), S.D i j (q, p)) / ⟪q, q⟫ = (2 * w)⁻¹ * (((⟪q, q⟫ / 2 + c)⁻¹ * q4 Qb M fac (⟪q, q⟫ / (⟪q, q⟫ / 2 + c)) 0 0 (c / (⟪q, q⟫ / 2 + c)) * ∫ (p : S.Ω), S.D i j (q, p)) + (∫ (p : S.Ω), S.D i j (q, p)) * (2 / ⟪q, q⟫ * (w - (1 - c / (⟪q, q⟫ / 2 + c)) * q4 Qb M fac (2 * (1 - c / (⟪q, q⟫ / 2 + c))) 0 0 (c / (⟪q, q⟫ / 2 + c)))))
    rw [show 2 * (1 - c / (⟪q, q⟫ / 2 + c)) = ⟪q, q⟫ / (⟪q, q⟫ / 2 + c) by field_simp; /-> ⊢ ⟪q, q⟫ + 2 * c - 2 * c = ⟪q, q⟫ -/ ring]
    --> ⊢ … = (2 * w)⁻¹ * (… + (∫ (p : S.Ω), S.D i j (q, p)) * (2 / ⟪q, q⟫ * (w - (1 - c / (⟪q, q⟫ / 2 + c)) * q4 Qb M fac (⟪q, q⟫ / (⟪q, q⟫ / 2 + c)) 0 0 (c / (⟪q, q⟫ / 2 + c)))))
    generalize q4 _ _ _ _ _ _ _ = r; field_simp; /-> r : ℝ  ⊢ (∫ (p : S.Ω), S.D i j (q, p)) * w * (⟪q, q⟫ + 2 * c) = (∫ (p : S.Ω), S.D i j (q, p)) * (⟪q, q⟫ * r + (w * (⟪q, q⟫ + 2 * c) - r * (⟪q, q⟫ + 2 * c - 2 * c))) -/ ring
  --> ⊢ 0 ≤ ∑ i, ∑ j, if i = j then … else … * (fun i j => (2 * w)⁻¹ * ((∫ (z : V × S.Ω), u0 z.1 * S.D i j z) + ∫ (q : V), S.F i j q * u q)) i j / (4 * π ^ 2)
  refine le_of_mul_le_mul_left ?_ (by positivity : 0 < 8 * π ^ 2 * w)
  --> ⊢ 8 * π ^ 2 * w * 0 ≤ 8 * π ^ 2 * w * …
  rw [mul_zero]; refine (add_nonneg first second).trans ?_
  --> ⊢ (∑ i, ∑ j, if i = j then ∫ (p : S.Ω), τ (p i) * S.φ p ^ 2 else ∫ (z : V × S.Ω), sgn (S.rel i j) * u0 z.1 * S.D i j z) + ∑ i, ∑ i_1, sgn (S.rel i i_1) * ∫ (x : V), S.F i i_1 x * u x ∂volume ≤ …
  rw [← sum_add_distrib, mul_sum]; refine sum_le_sum fun i _ => ?_
  --> i : Fin S.N;  x✝ : i ∈ univ  ⊢ (∑ j, …) + … ≤ 8 * π ^ 2 * w * …
  rw [← sum_add_distrib, mul_sum]; refine sum_le_sum fun j _ => ?_
  --> j : Fin S.N;  x✝ : j ∈ univ
  --> ⊢ (if i = j then ∫ (p : S.Ω), τ (p i) * S.φ p ^ 2 else …) + sgn (S.rel i j) * ∫ (x : V), S.F i j x * u x ∂volume ≤ 8 * π ^ 2 * w * …
  split_ifs with e
  --> e : i = j
  --> ⊢ (∫ (p : S.Ω), τ (p i) * S.φ p ^ 2) + … ≤ 8 * π ^ 2 * w * (… + μ * ∫ (p : Fin S.N → V), S.φ p ^ 2)
  · subst e
    --> ⊢ (∫ (p : S.Ω), τ (p i) * S.φ p ^ 2) + sgn (S.rel i i) * ∫ (x : V), S.F i i x * u x ∂volume ≤ …
    have n : nu * √π = 2 * π ^ 2 * √2 := by
      rw [nu_eq, show π / (1 / 2) = 2 * π by ring, show (3 / 2 : ℝ) = 1 / 2 + 1 by norm_num, rpow_add_one (by positivity), ← sqrt_eq_rpow, sqrt_mul zero_le_two]
      --> ⊢ √2 * √π * (2 * π) * √π = 2 * π ^ 2 * √2
      linear_combination 2 * π * √2 * sq_sqrt pi_pos.le
    have I := ((one i).congr (k' := fun p => τ (p i)) (fun _ _ _ => rfl) fun p => by simp only [τ, oneB]; ring).has.2
    --> I : Integrable (fun a => τ (a i) * S.φ a ^ 2) volume
    have := ((((hasInt (S.int_kin i)).mul (8 * π ^ 2 * w / (2 * m))).add ((hasInt S.int_sq).mul (8 * π ^ 2 * w * μ - ∫ q, u q))).add ((hasInt I).mul (-1))).nonneg fun p => by
      --> p : S.Ω
      --> ⊢ 0 ≤ 8 * π ^ 2 * w / (2 * m) * (‖p i‖ ^ 2 * S.φ p ^ 2) + (8 * π ^ 2 * w * μ - ∫ (q : V), u q) * S.φ p ^ 2 + -1 * (τ (p i) * S.φ p ^ 2)
      have := mul_le_mul_of_nonneg_left (le ⟪p i, p i⟫ real_inner_self_nonneg) (by positivity : 0 ≤ 2 * π ^ 2 * S.φ p ^ 2)
      --> this : 2 * π ^ 2 * S.φ p ^ 2 * (√2 * (oneB Q0 M 1 c 0 + 2 * √c * ∑ j ∈ range (M + 1), a j * (odds j / (2 ^ j * fac j)) + oneB Q1 M (3 / 8) c ⟪p i, p i⟫ + oneB Q2 M (1 / 2) c ⟪p i, p i⟫)) ≤ 2 * π ^ 2 * S.φ p ^ 2 * (4 * w * (⟪p i, p i⟫ / (2 * m) + μ))
      rw [U.2, ← real_inner_self_eq_norm_sq]; simp only [τ, n]; /-> ⊢ 0 ≤ 8 * π ^ 2 * w / (2 * m) * (⟪p i, p i⟫ * S.φ p ^ 2) + (8 * π ^ 2 * w * μ - 4 * π ^ 2 * √2 * √c * ∑ j ∈ range (M + 1), a j * (odds j / (2 ^ j * fac j))) * S.φ p ^ 2 + -1 * (2 * π ^ 2 * √2 * (oneB Q0 M 1 c 0 + oneB Q1 M (3 / 8) c ⟪p i, p i⟫ + oneB Q2 M (1 / 2) c ⟪p i, p i⟫) * S.φ p ^ 2) -/ linear_combination this
    --> this : 0 ≤ ((8 * π ^ 2 * w / (2 * m) * ∫ (x : S.Ω), ‖x i‖ ^ 2 * S.φ x ^ 2) + (8 * π ^ 2 * w * μ - ∫ (q : V), u q) * ∫ (x : Fin S.N → V), S.φ x ^ 2) + -1 * ∫ (x : Fin S.N → V), τ (x i) * S.φ x ^ 2
    simp only [S.F_self, integral_const_mul, S.rel_self, sgn, cond]; /-> ⊢ (∫ (p : S.Ω), τ (p i) * S.φ p ^ 2) + 1 * ((∫ (p : Fin S.N → V), S.φ p ^ 2) * ∫ (a : V), u a ∂volume) ≤ … -/ linear_combination this
  --> e : ¬i = j  ⊢ (∫ (z : V × S.Ω), …) + … ≤ 8 * π ^ 2 * w * (… / (4 * π ^ 2))
  · rw [← S.sgn_rel]; simp only [mul_assoc (sgn _), integral_const_mul]; apply le_of_eq; field_simp; /-> ⊢ sgn (S.rel i j) * ((∫ (a : V × S.Ω), u0 a.1 * S.D i j a) + ∫ (x : V), S.F i j x * u x ∂volume) * 2 * 4 = sgn (S.rel i j) * ((∫ (a : V × S.Ω), u0 a.1 * S.D i j a) + ∫ (x : V), S.F i j x * u x ∂volume) * 8 -/ ring

end EP
end

/-! ## The terms of the certificate, and why each is nonnegative -/
noncomputable section
namespace EP
open MeasureTheory Finset
open Numerics (H M cubics tails slack poly lam zonal rank vec window tri orbital order parity negative series occupied mixed bare amp legs)
open scoped RealInnerProductSpace

def form (L : ℕ) (u v : ℕ → ℕ) : F7 := fun A a B b e C g =>
  ∑ i ∈ range (L + 1), poly (u i) A a C g * ∑ j ∈ range (L + 1), zonal L i j A a B b e C * poly (v j) B b C g
def harm (L : ℕ) (u : ℕ → ℕ) : F7 := fun w wa wc A a C g =>
  ∑ i ∈ range (L + 1), leg L (wa + lam L i * wc) (w * Numerics.norm (lam L i) A a C) * poly (u i) A a C g
def sqs (f : ℕ) : F7 := fun A a B b e C g =>
  ∑ L ∈ range (M + 1), ∑ r ∈ range (rank f L), g ^ (L % 2) * (rad L 0 * form L (vec f L r) (vec f L r) A a B b e C g)
def cub1 (t u v : ℕ) : F7 := fun A a B b e C g => ∑ L ∈ range (H + 1), ∑ n ∈ range (H + 1 - L), ∑ i ∈ range (L + 1),
  poly (tri t u L n i) A a C g * ∑ j ∈ range (L + 1), zonal L i j A a B b e C * ∑ k ∈ range (H + 1 - L), rad L (n + k) * poly (tri t v L k j) B b C g
def cub (u v : ℕ) : F7 := fun A a B b e C g => ∑ t ∈ range cubics, cub1 t u v A a B b e C g
def cross (v : ℕ) : F7 := fun A a B b e C g => ∑ t ∈ range cubics,
  poly (Numerics.single t) ((A + 2 * a + C) / 4) 0 0 g * amp t v ((A - 2 * a + C) / 4) ((b - e) / 2) ((C - a) / 2) B b C g
def lows : F7 := fun A a B b _ C g => ∑ t ∈ range tails,
  (series t ((A - C) / 8) * occupied t B b C g + series t ((B - C) / 8) * occupied t A a C g)

@[fun_prop] lemma PG.poly {E : Type*} [NormedAddCommGroup E] {x y z g : E → ℝ} (p) (hx : PG x) (hy : PG y) (hz : PG z) (hg : PG g) :
    PG fun v => poly p (x v) (y v) (z v) (g v) := PG.p4 _ _ hx hy hz hg
def atw (G : F7) (w a c : V) (γ : ℝ) : ℝ := G ⟪w, w⟫ ⟪w, a⟫ ⟪w, c⟫ ⟪a, a⟫ ⟪a, c⟫ ⟪c, c⟫ γ
lemma harm_eq (L u w a c γ) : atw (harm L u) w a c γ = ∑ i ∈ range (L + 1), KL L w (a + lam L i • c) * at4 (poly (u i)) a c γ := by
  unfold atw harm; refine sum_congr rfl fun i _ => ?_
  --> i : ℕ;  x✝ : i ∈ range (L + 1)
  --> ⊢ leg L (⟪w, a⟫ + lam L i * ⟪w, c⟫) (⟪w, w⟫ * Numerics.norm (lam L i) ⟪a, a⟫ ⟪a, c⟫ ⟪c, c⟫) * poly (u i) ⟪a, a⟫ ⟪a, c⟫ ⟪c, c⟫ γ = …
  simp only [KL, at4, Numerics.norm]; dots [real_inner_comm a c]; /-> ⊢ leg L (⟪w, a⟫ + lam L i * ⟪w, c⟫) (⟪w, w⟫ * (⟪a, a⟫ + lam L i * (2 * ⟪a, c⟫ + lam L i * ⟪c, c⟫))) * poly (u i) ⟪a, a⟫ ⟪a, c⟫ ⟪c, c⟫ γ = leg L (⟪w, a⟫ + lam L i * ⟪w, c⟫) (⟪w, w⟫ * (⟪a, a⟫ + lam L i * ⟪a, c⟫ + (lam L i * ⟪a, c⟫ + lam L i * (lam L i * ⟪c, c⟫)))) * poly (u i) ⟪a, a⟫ ⟪a, c⟫ ⟪c, c⟫ γ -/ ring_nf
lemma ex_harm {L K} (e : L ≤ 7 ∧ K ≤ 7 ∨ K = L ∧ L ≤ 14) (n u v a b c γ) :
    Ex (fun w => ⟪w, w⟫ ^ n * (atw (harm L u) w a c γ * atw (harm K v) w b c γ)) (if L = K then rad L n * at7 (form L u v) a b c γ else 0) := by
  refine (Ex.sum (s := range (L + 1)) fun i _ => Ex.sum (s := range (K + 1)) fun j _ =>
    (ex_leg e n (a + lam L i • c) (b + lam K j • c)).mul (at4 (poly (u i)) a c γ * at4 (poly (v j)) b c γ)).congr (fun w => ?_) ?_
  --> w : V
  --> ⊢ … = ∑ i ∈ range (L + 1), ∑ i_1 ∈ range (K + 1), at4 (poly (u i)) a c γ * at4 (poly (v i_1)) b c γ * (⟪w, w⟫ ^ n * (KL L w (a + lam L i • c) * KL K w (b + lam K i_1 • c)))
  · rw [harm_eq, harm_eq, sum_mul_sum]; simp only [mul_sum]; /-> ⊢ ∑ x ∈ range (L + 1), ∑ i ∈ range (K + 1), ⟪w, w⟫ ^ n * (KL L w (a + lam L x • c) * at4 (poly (u x)) a c γ * (KL K w (b + lam K i • c) * at4 (poly (v i)) b c γ)) = … -/ exact sum_congr rfl fun _ _ => sum_congr rfl fun _ _ => by ring
  --> ⊢ … = ∑ i ∈ range (L + 1), ∑ i_1 ∈ range (K + 1), at4 (poly (u i)) a c γ * at4 (poly (v i_1)) b c γ * if L = K then rad L n * KL L (a + lam L i • c) (b + lam K i_1 • c) else 0
  · split_ifs with h
    --> h : L = K
    --> ⊢ rad L n * at7 (form L u v) a b c γ = ∑ x ∈ range (L + 1), ∑ x_1 ∈ range (K + 1), at4 (poly (u x)) a c γ * at4 (poly (v x_1)) b c γ * (rad L n * KL L (a + lam L x • c) (b + lam K x_1 • c))
    · subst h; simp only [at7, form, mul_sum]
      --> e : L ≤ 7 ∧ L ≤ 7 ∨ L = L ∧ L ≤ 14
      --> ⊢ ∑ x ∈ range (L + 1), ∑ i ∈ range (L + 1), rad L n * (poly (u x) ⟪a, a⟫ ⟪a, c⟫ ⟪c, c⟫ γ * (zonal L x i ⟪a, a⟫ ⟪a, c⟫ ⟪b, b⟫ ⟪b, c⟫ ⟪a, b⟫ ⟪c, c⟫ * poly (v i) ⟪b, b⟫ ⟪b, c⟫ ⟪c, c⟫ γ)) = ∑ x ∈ range (L + 1), ∑ x_1 ∈ range (L + 1), … * (rad L n * KL L (a + lam L x • c) (b + lam L x_1 • c))
      refine sum_congr rfl fun _ _ => sum_congr rfl fun _ _ => ?_
      --> x✝² : x✝³ ∈ range (L + 1);  x✝ : x✝¹ ∈ range (L + 1)
      --> ⊢ rad L n * (poly (u x✝³) ⟪a, a⟫ ⟪a, c⟫ ⟪c, c⟫ γ * (zonal L x✝³ x✝¹ ⟪a, a⟫ ⟪a, c⟫ ⟪b, b⟫ ⟪b, c⟫ ⟪a, b⟫ ⟪c, c⟫ * poly (v x✝¹) ⟪b, b⟫ ⟪b, c⟫ ⟪c, c⟫ γ)) = at4 (poly (u x✝³)) a c γ * at4 (poly (v x✝¹)) b c γ * (rad L n * KL L (a + lam L x✝³ • c) (b + lam L x✝¹ • c))
      simp only [KL, at4, zonal, Numerics.norm, show Numerics.leg = leg from rfl]; dots [real_inner_comm a c, real_inner_comm b c]; ring_nf
    --> h : ¬L = K
    --> ⊢ 0 = ∑ x ∈ range (L + 1), ∑ x_1 ∈ range (K + 1), at4 (poly (u x)) a c γ * at4 (poly (v x_1)) b c γ * 0
    · simp

/-- As `Pos`, with the one-body symbol given as an integral over the second momentum. -/
def PosI (W : Bool → K3) (T : V → V → ℝ) : Prop := ∃ τ, Pos W τ ∧ ∀ p, HasInt volume (T p) (τ p)
variable {W W' : Bool → K3} {T T' : V → V → ℝ} {γ : ℝ}
lemma PosI.congr (h : PosI W T) (a : ∀ b x y q, W' b x y q = W b x y q) (c : ∀ p y, T' p y = T p y) : PosI W' T' := by
  rwa [show W' = W by ext; apply a, funext₂ c]
lemma PosI.add : PosI W T → PosI W' T' → PosI (fun b x y q => W b x y q + W' b x y q) fun p y => T p y + T' p y
  | ⟨_, a, b⟩, ⟨_, c, d⟩ => ⟨_, a.plus c, fun p => (b p).add (d p)⟩
lemma PosI.mul {c : ℝ} (h : 0 ≤ c) : PosI W T → PosI (fun b x y q => c * W b x y q) fun p y => c * T p y
  | ⟨_, a, b⟩ => ⟨_, a.mul c h, fun p => (b p).mul c⟩
lemma PosI.sum {s : Finset ℕ} {W : ℕ → Bool → K3} {T : ℕ → V → V → ℝ} (h : ∀ i ∈ s, PosI (W i) (T i)) :
    PosI (fun b x y q => ∑ i ∈ s, W i b x y q) fun p y => ∑ i ∈ s, T i p y := by
  choose! τ a b using h
  --> τ : ℕ → V → ℝ;  a : ∀ i ∈ s, Pos (W i) (τ i);  b : ∀ i ∈ s, ∀ (p : V), HasInt volume (T i p) (τ i p)
  exact ⟨_, pos_sum a, fun p => HasInt.sum fun i hi => b i hi p⟩
lemma PosI.nu (h : PosI W T) (a : ∀ b x y q, W b x y q = nu * W' b x y q) (c : ∀ p y, T p y = nu * T' p y) : PosI W' T' :=
  (h.mul (inv_pos.2 nu_pos).le).congr (by simp [a, nu_pos.ne']) (by simp [c, nu_pos.ne'])
lemma Low.int {τ} (h : Pos W τ) (k : ∀ p, HasInt volume (T p) (τ p)) : PosI W T := ⟨τ, h, k⟩
def KI (f g : K3) (p y : V) : ℝ := ∫ w, f w p y * g w p y
lemma hasO {f g : K3} (h : NK f) (k : NK g) (p) : HasInt volume (KI f g p) (KO f g p) := by
  obtain ⟨C, hC⟩ := h.le2 k
  --> C : ℝ;  hC : ∀ (w a b : V), |f w a b * g w a b| ≤ C * wt (b - a) * wt w
  exact hasInt (Integrable.integral_prod_left (f := fun z : V × V => f z.2 p z.1 * g z.2 p z.1)
    ((((wt_int.comp_sub_right p).const_mul C).mul_prod wt_int).mono' ((h.bm _ _ _).mul (k.bm _ _ _)).1.aestronglyMeasurable (ae_of_all _ fun z => hC ..)))
def inO (G : F7) (γ : ℝ) (p y : V) : ℝ := ga p ^ 2 * ga y ^ 2 * at7 G (p + y) (p + y) (p - y) γ

def opG (F : F7) (γ : ℝ) : K3 := fin fun w x y => atw F w (x + y) (x - y) γ
def opP (F : F7) (γ : ℝ) : K3 := fin fun w x y => atw F w (x - y) (x + y) γ
/-- The mean over `w` of the product of two amplitudes is `s * K`. -/
def Mean (F G : F7) (s : ℝ) (K : F7) (γ : ℝ) : Prop := ∀ a b c, Ex (fun w => atw F w a c γ * atw G w b c γ) (s * at7 K a b c γ)
section
variable {F G K : F7} {s : ℝ}
lemma Mean.D (h : Mean F G s K γ) (x y q) : KD (opG F γ) (opG G γ) x y q = g4 x y q * (nu * (s * inD K γ x y q)) :=
  KD_fin ((h ..).congr (fun w => by rw [show y - q - y = x - (x + q) by abel]) rfl)
lemma Mean.X (h : Mean F F s K γ) (x y q) : KT (opG F γ) x y q = g4 x y q * (nu * (s * inT K γ x y q)) :=
  KT_fin ((h ..).congr (fun w => by rw [show x + q - y = x - (y - q) by abel]) rfl)
lemma Mean.P (h : Mean F F s K γ) (x y q) : KP (opP F γ) x y q = g4 x y q * (nu * (s * inP K γ x y q)) :=
  KP_fin ((h ..).congr (fun w => by rw [show x + q + (y - q) = x + y by abel]) rfl)
lemma Mean.O (h : Mean F G s K γ) (p y) : KI (opG F γ) (opG G γ) p y = nu * (s * inO K γ p y) :=
  ((h (p + y) (p + y) (p - y)).int (ga p ^ 2 * ga y ^ 2) fun w => by unfold opG fin; ring).trans (by unfold inO; /-> ⊢ ga p ^ 2 * ga y ^ 2 * (nu * (s * at7 K (p + y) (p + y) (p - y) γ)) = nu * (s * (ga p ^ 2 * ga y ^ 2 * at7 K (p + y) (p + y) (p - y) γ)) -/ ring)
end

lemma nkG (L u γ) : NK (opG (harm L u) γ) := nk_fin (by unfold atw harm Numerics.norm; /-> ⊢ PG fun x => ∑ i ∈ range (L + 1), leg L (⟪x.1, x.2.1 + x.2.2⟫ + lam L i * ⟪x.1, x.2.1 - x.2.2⟫) (⟪x.1, x.1⟫ * (⟪x.2.1 + x.2.2, x.2.1 + x.2.2⟫ + lam L i * (2 * ⟪x.2.1 + x.2.2, x.2.1 - x.2.2⟫ + lam L i * ⟪x.2.1 - x.2.2, x.2.1 - x.2.2⟫))) * poly (u i) ⟪x.2.1 + x.2.2, x.2.1 + x.2.2⟫ ⟪x.2.1 + x.2.2, x.2.1 - x.2.2⟫ ⟪x.2.1 - x.2.2, x.2.1 - x.2.2⟫ γ -/ fun_prop)
lemma nkP (L u γ) : NK (opP (harm L u) γ) := nk_fin (by unfold atw harm Numerics.norm; /-> ⊢ PG fun x => ∑ i ∈ range (L + 1), leg L (⟪x.1, x.2.1 - x.2.2⟫ + lam L i * ⟪x.1, x.2.1 + x.2.2⟫) (⟪x.1, x.1⟫ * (⟪x.2.1 - x.2.2, x.2.1 - x.2.2⟫ + lam L i * (2 * ⟪x.2.1 - x.2.2, x.2.1 + x.2.2⟫ + lam L i * ⟪x.2.1 + x.2.2, x.2.1 + x.2.2⟫))) * poly (u i) ⟪x.2.1 - x.2.2, x.2.1 - x.2.2⟫ ⟪x.2.1 - x.2.2, x.2.1 + x.2.2⟫ ⟪x.2.1 + x.2.2, x.2.1 + x.2.2⟫ γ -/ fun_prop)
lemma mean_harm {L} (h : L ≤ 14) (u γ) : Mean (harm L u) (harm L u) (rad L 0) (form L u u) γ := fun a b c => by
  --> ⊢ Ex (fun w => atw (harm L u) w a c γ * atw (harm L u) w b c γ) (rad L 0 * at7 (form L u u) a b c γ)
  simpa using ex_harm (.inr ⟨rfl, h⟩) 0 u u a b c γ
lemma amp_eq (t v) : amp t v = fun w wa wc A a C g => ∑ L ∈ range (H + 1), ∑ n ∈ range (H + 1 - L), w ^ n * harm L (tri t v L n) w wa wc A a C g := rfl
lemma nkG' (t v γ) : NK (opG (amp t v) γ) := nk_fin (by simp only [atw, amp_eq, harm, Numerics.norm]; /-> ⊢ PG fun x => ∑ L ∈ range (H + 1), ∑ n ∈ range (H + 1 - L), ⟪x.1, x.1⟫ ^ n * ∑ i ∈ range (L + 1), leg L (⟪x.1, x.2.1 + x.2.2⟫ + lam L i * ⟪x.1, x.2.1 - x.2.2⟫) (⟪x.1, x.1⟫ * (⟪x.2.1 + x.2.2, x.2.1 + x.2.2⟫ + lam L i * (2 * ⟪x.2.1 + x.2.2, x.2.1 - x.2.2⟫ + lam L i * ⟪x.2.1 - x.2.2, x.2.1 - x.2.2⟫))) * poly (tri t v L n i) ⟪x.2.1 + x.2.2, x.2.1 + x.2.2⟫ ⟪x.2.1 + x.2.2, x.2.1 - x.2.2⟫ ⟪x.2.1 - x.2.2, x.2.1 - x.2.2⟫ γ -/ fun_prop)
lemma nkP' (t v γ) : NK (opP (amp t v) γ) := nk_fin (by simp only [atw, amp_eq, harm, Numerics.norm]; /-> ⊢ PG fun x => ∑ L ∈ range (H + 1), ∑ n ∈ range (H + 1 - L), ⟪x.1, x.1⟫ ^ n * ∑ i ∈ range (L + 1), leg L (⟪x.1, x.2.1 - x.2.2⟫ + lam L i * ⟪x.1, x.2.1 + x.2.2⟫) (⟪x.1, x.1⟫ * (⟪x.2.1 - x.2.2, x.2.1 - x.2.2⟫ + lam L i * (2 * ⟪x.2.1 - x.2.2, x.2.1 + x.2.2⟫ + lam L i * ⟪x.2.1 + x.2.2, x.2.1 + x.2.2⟫))) * poly (tri t v L n i) ⟪x.2.1 - x.2.2, x.2.1 - x.2.2⟫ ⟪x.2.1 - x.2.2, x.2.1 + x.2.2⟫ ⟪x.2.1 + x.2.2, x.2.1 + x.2.2⟫ γ -/ fun_prop)

section
variable (hH : H ≤ 7) (g0 : 0 ≤ γ)
include hH
lemma mean_amp (t u v γ) : Mean (amp t u) (amp t v) 1 (cub1 t u v) γ := fun a b c => by
  --> ⊢ Ex (fun w => atw (amp t u) w a c γ * atw (amp t v) w b c γ) (1 * at7 (cub1 t u v) a b c γ)
  refine (Ex.sum (s := range (H + 1)) fun L hL => Ex.sum (s := range (H + 1 - L)) fun n _ => Ex.sum (s := range (H + 1)) fun K hK =>
    Ex.sum (s := range (H + 1 - K)) fun k _ => ex_harm (L := L) (K := K) (by rw [mem_range] at hL hK; omega) (n + k) (tri t u L n) (tri t v K k) a b c γ).congr (fun w => ?_) ?_
  --> w : V
  --> ⊢ … = ∑ i ∈ range (H + 1), ∑ i_1 ∈ range (H + 1 - i), ∑ i_2 ∈ range (H + 1), ∑ i_3 ∈ range (H + 1 - i_2), ⟪w, w⟫ ^ (i_1 + i_3) * (atw (harm i (tri t u i i_1)) w a c γ * atw (harm i_2 (tri t v i_2 i_3)) w b c γ)
  · simp only [atw, amp_eq, sum_mul]; simp only [mul_sum]
    iterate 4 refine sum_congr rfl fun _ _ => ?_
    --> x✝⁶ : x✝⁷ ∈ range (H + 1);  x✝⁴ : x✝⁵ ∈ range (H + 1 - x✝⁷);  x✝² : x✝³ ∈ range (H + 1)
    --> x✝ : x✝¹ ∈ range (H + 1 - x✝³)
    --> ⊢ ⟪w, w⟫ ^ x✝⁵ * harm x✝⁷ (tri t u x✝⁷ x✝⁵) ⟪w, w⟫ ⟪w, a⟫ ⟪w, c⟫ ⟪a, a⟫ ⟪a, c⟫ ⟪c, c⟫ γ * (⟪w, w⟫ ^ x✝¹ * harm x✝³ (tri t v x✝³ x✝¹) ⟪w, w⟫ ⟪w, b⟫ ⟪w, c⟫ ⟪b, b⟫ ⟪b, c⟫ ⟪c, c⟫ γ) = ⟪w, w⟫ ^ (x✝⁵ + x✝¹) * (harm x✝⁷ (tri t u x✝⁷ x✝⁵) ⟪w, w⟫ ⟪w, a⟫ ⟪w, c⟫ ⟪a, a⟫ ⟪a, c⟫ ⟪c, c⟫ γ * harm x✝³ (tri t v x✝³ x✝¹) ⟪w, w⟫ ⟪w, b⟫ ⟪w, c⟫ ⟪b, b⟫ ⟪b, c⟫ ⟪c, c⟫ γ)
    ring
  --> ⊢ 1 * at7 (cub1 t u v) a b c γ = ∑ i ∈ range (H + 1), ∑ i_1 ∈ range (H + 1 - i), ∑ i_2 ∈ range (H + 1), ∑ i_3 ∈ range (H + 1 - i_2), if i = i_2 then rad i (i_1 + i_3) * at7 (form i (tri t u i i_1) (tri t v i_2 i_3)) a b c γ else 0
  · rw [one_mul, at7, cub1]; refine sum_congr rfl fun L hL => sum_congr rfl fun n _ => ?_
    --> L : ℕ;  hL : L ∈ range (H + 1);  n : ℕ;  x✝ : n ∈ range (H + 1 - L)
    --> ⊢ ∑ i ∈ range (L + 1), poly (tri t u L n i) ⟪a, a⟫ ⟪a, c⟫ ⟪c, c⟫ γ * ∑ j ∈ range (L + 1), zonal L i j ⟪a, a⟫ ⟪a, c⟫ ⟪b, b⟫ ⟪b, c⟫ ⟪a, b⟫ ⟪c, c⟫ * ∑ k ∈ range (H + 1 - L), rad L (n + k) * poly (tri t v L k j) ⟪b, b⟫ ⟪b, c⟫ ⟪c, c⟫ γ = ∑ i ∈ range (H + 1), ∑ i_1 ∈ range (H + 1 - i), if L = i then rad L (n + i_1) * at7 (form L (tri t u L n) (tri t v i i_1)) a b c γ else 0
    simp only [sum_ite_irrel, sum_const_zero, sum_ite_eq, hL, if_true, at7, form, mul_sum]
    rw [sum_comm (s := range (H + 1 - L))]; refine sum_congr rfl fun i _ => ?_
    --> i : ℕ;  x✝ : i ∈ range (L + 1)
    --> ⊢ ∑ x ∈ range (L + 1), ∑ i_1 ∈ range (H + 1 - L), … * (zonal L i x ⟪a, a⟫ ⟪a, c⟫ ⟪b, b⟫ ⟪b, c⟫ ⟪a, b⟫ ⟪c, c⟫ * (rad L (n + i_1) * poly (tri t v L i_1 x) ⟪b, b⟫ ⟪b, c⟫ ⟪c, c⟫ γ)) = ∑ x ∈ range (H + 1 - L), ∑ i_1 ∈ range (L + 1), rad L (n + x) * (poly (tri t u L n i) ⟪a, a⟫ ⟪a, c⟫ ⟪c, c⟫ γ * (zonal L i i_1 ⟪a, a⟫ ⟪a, c⟫ ⟪b, b⟫ ⟪b, c⟫ ⟪a, b⟫ ⟪c, c⟫ * poly (tri t v L x i_1) ⟪b, b⟫ ⟪b, c⟫ ⟪c, c⟫ γ))
    rw [sum_comm]; /-> ⊢ ∑ y ∈ range (H + 1 - L), ∑ x ∈ range (L + 1), … * (… * (rad L (n + y) * poly (tri t v L y x) ⟪b, b⟫ ⟪b, c⟫ ⟪c, c⟫ γ)) = … -/ exact sum_congr rfl fun _ _ => sum_congr rfl fun _ _ => by ring

include g0 in
lemma family (f : ℕ) {W : ℕ → ℕ → Bool → K3} {T : ℕ → ℕ → V → V → ℝ} (h : ∀ L ≤ 14, ∀ r, PosI (W L r) (T L r))
    {W' : ℕ → ℕ → Bool → K3} {T' : ℕ → ℕ → V → V → ℝ}
    (a : ∀ L ≤ 14, ∀ r b x y q, γ ^ (L % 2) * W L r b x y q = nu * W' L r b x y q) (c : ∀ L ≤ 14, ∀ r p y, γ ^ (L % 2) * T L r p y = nu * T' L r p y) :
    PosI (fun b x y q => ∑ L ∈ range (M + 1), ∑ r ∈ range (rank f L), W' L r b x y q) fun p y => ∑ L ∈ range (M + 1), ∑ r ∈ range (rank f L), T' L r p y :=
  PosI.sum fun L hL => PosI.sum fun r _ =>
    have e : L ≤ 14 := by rw [mem_range, M] at hL; /-> hL : L < 2 * H + 1 -/ omega
    ((h L e r).mul (pow_nonneg g0 _)).nu (a L e r) (c L e r)

include g0 in
lemma all_pair (f c) : PosI (fun b x y q => (if b = c then 1 else 0) * (g4 x y q * inP (sqs f) γ x y q)) fun p y => 0 * inO (sqs f) γ p y := by
  simp only [inP, inO, at7, sqs, mul_sum]
  refine family hH g0 f (fun L _ r => (pos_pair (nkP L (vec f L r) γ) c).int fun _ => HasInt.zero.mul 0) (fun L e r b x y q => ?_) (by simp)
  --> L : ℕ;  e : L ≤ 14;  r : ℕ;  b : Bool;  x y q : V
  --> ⊢ γ ^ (L % 2) * ((if b = c then 1 else 0) * KP (opP (harm L (vec f L r)) γ) x y q) = nu * ((if b = c then 1 else 0) * (g4 x y q * (γ ^ (L % 2) * (rad L 0 * form L (vec f L r) (vec f L r) ⟪x - y, x - y⟫ ⟪x - y, x + y⟫ ⟪x + q - (y - q), x + q - (y - q)⟫ ⟪x + q - (y - q), x + y⟫ ⟪x - y, x + q - (y - q)⟫ ⟪x + y, x + y⟫ γ))))
  rw [(mean_harm e _ _).P]; unfold inP at7; /-> ⊢ γ ^ (L % 2) * ((if b = c then 1 else 0) * (g4 x y q * (nu * …))) = nu * ((if b = c then 1 else 0) * (g4 x y q * (γ ^ (L % 2) * (rad L 0 * form L (vec f L r) (vec f L r) ⟪x - y, x - y⟫ ⟪x - y, x + y⟫ ⟪x + q - (y - q), x + q - (y - q)⟫ ⟪x + q - (y - q), x + y⟫ ⟪x - y, x + q - (y - q)⟫ ⟪x + y, x + y⟫ γ)))) -/ ring
include g0 in
lemma all_density : PosI (fun _ x y q => g4 x y q * inD (sqs 2) γ x y q) fun p y => inO (sqs 2) γ p y := by
  simp only [inD, inO, at7, sqs, mul_sum]
  refine family hH g0 2 (fun L _ r => (pos_density (nkG L (vec 2 L r) γ)).int (hasO (nkG ..) (nkG ..))) (fun L e r b x y q => ?_) fun L e r p y => ?_
  --> L : ℕ;  e : L ≤ 14;  r : ℕ;  b : Bool;  x y q : V
  --> ⊢ γ ^ (L % 2) * KD (opG (harm L (vec 2 L r)) γ) (opG (harm L (vec 2 L r)) γ) x y q = nu * (g4 x y q * (γ ^ (L % 2) * (rad L 0 * form L (vec 2 L r) (vec 2 L r) ⟪x + (x + q), x + (x + q)⟫ ⟪x + (x + q), x - (x + q)⟫ ⟪y - q + y, y - q + y⟫ ⟪y - q + y, x - (x + q)⟫ ⟪x + (x + q), y - q + y⟫ ⟪x - (x + q), x - (x + q)⟫ γ)))
  · rw [(mean_harm e _ _).D]; unfold inD at7; /-> ⊢ γ ^ (L % 2) * (g4 x y q * (nu * …)) = nu * (g4 x y q * (γ ^ (L % 2) * (rad L 0 * form L (vec 2 L r) (vec 2 L r) ⟪x + (x + q), x + (x + q)⟫ ⟪x + (x + q), x - (x + q)⟫ ⟪y - q + y, y - q + y⟫ ⟪y - q + y, x - (x + q)⟫ ⟪x + (x + q), y - q + y⟫ ⟪x - (x + q), x - (x + q)⟫ γ))) -/ ring
  --> L : ℕ;  e : L ≤ 14;  r : ℕ;  p y : V
  --> ⊢ γ ^ (L % 2) * KI (opG (harm L (vec 2 L r)) γ) (opG (harm L (vec 2 L r)) γ) p y = nu * (ga p ^ 2 * ga y ^ 2 * (γ ^ (L % 2) * (rad L 0 * form L (vec 2 L r) (vec 2 L r) ⟪p + y, p + y⟫ ⟪p + y, p - y⟫ ⟪p + y, p + y⟫ ⟪p + y, p - y⟫ ⟪p + y, p + y⟫ ⟪p - y, p - y⟫ γ)))
  · rw [(mean_harm e _ _).O]; unfold inO at7; /-> ⊢ γ ^ (L % 2) * (nu * (rad L 0 * (ga p ^ 2 * ga y ^ 2 * …))) = nu * (ga p ^ 2 * ga y ^ 2 * (γ ^ (L % 2) * (rad L 0 * form L (vec 2 L r) (vec 2 L r) ⟪p + y, p + y⟫ ⟪p + y, p - y⟫ ⟪p + y, p + y⟫ ⟪p + y, p - y⟫ ⟪p + y, p + y⟫ ⟪p - y, p - y⟫ γ))) -/ ring
include g0 in
lemma all_transfer : PosI (fun b x y q => (if b = true then -1 else 0) * (g4 x y q * inT (sqs 5) γ x y q)) fun p y => 2 * inO (sqs 5) γ p y := by
  simp only [inT, inO, at7, sqs, mul_sum]
  refine family hH g0 5 (fun L _ r => (pos_transfer (nkG L (vec 5 L r) γ) true).int fun p => (hasO (nkG ..) (nkG ..) p).mul 2) (fun L e r b x y q => ?_) fun L e r p y => ?_
  --> L : ℕ;  e : L ≤ 14;  r : ℕ;  b : Bool;  x y q : V
  --> ⊢ γ ^ (L % 2) * ((if b = true then -1 else 0) * KT (opG (harm L (vec 5 L r)) γ) x y q) = nu * ((if b = true then -1 else 0) * (g4 x y q * (γ ^ (L % 2) * (rad L 0 * form L (vec 5 L r) (vec 5 L r) ⟪x + (y - q), x + (y - q)⟫ ⟪x + (y - q), x - (y - q)⟫ ⟪x + q + y, x + q + y⟫ ⟪x + q + y, x - (y - q)⟫ ⟪x + (y - q), x + q + y⟫ ⟪x - (y - q), x - (y - q)⟫ γ))))
  · rw [(mean_harm e _ _).X]; unfold inT at7; /-> ⊢ γ ^ (L % 2) * ((if b = true then -1 else 0) * (g4 x y q * (nu * …))) = nu * ((if b = true then -1 else 0) * (g4 x y q * (γ ^ (L % 2) * (rad L 0 * form L (vec 5 L r) (vec 5 L r) ⟪x + (y - q), x + (y - q)⟫ ⟪x + (y - q), x - (y - q)⟫ ⟪x + q + y, x + q + y⟫ ⟪x + q + y, x - (y - q)⟫ ⟪x + (y - q), x + q + y⟫ ⟪x - (y - q), x - (y - q)⟫ γ)))) -/ ring
  --> L : ℕ;  e : L ≤ 14;  r : ℕ;  p y : V
  --> ⊢ γ ^ (L % 2) * (2 * KI (opG (harm L (vec 5 L r)) γ) (opG (harm L (vec 5 L r)) γ) p y) = nu * (2 * (ga p ^ 2 * ga y ^ 2 * (γ ^ (L % 2) * (rad L 0 * form L (vec 5 L r) (vec 5 L r) ⟪p + y, p + y⟫ ⟪p + y, p - y⟫ ⟪p + y, p + y⟫ ⟪p + y, p - y⟫ ⟪p + y, p + y⟫ ⟪p - y, p - y⟫ γ))))
  · rw [(mean_harm e _ _).O]; unfold inO at7; /-> ⊢ γ ^ (L % 2) * (2 * (nu * (rad L 0 * (ga p ^ 2 * ga y ^ 2 * …)))) = nu * (2 * (ga p ^ 2 * ga y ^ 2 * (γ ^ (L % 2) * (rad L 0 * form L (vec 5 L r) (vec 5 L r) ⟪p + y, p + y⟫ ⟪p + y, p - y⟫ ⟪p + y, p + y⟫ ⟪p + y, p - y⟫ ⟪p + y, p + y⟫ ⟪p - y, p - y⟫ γ)))) -/ ring
include g0 in
lemma all_spin : PosI (fun b x y q => g4 x y q * ((bif b then 0 else -2) * inT (sqs 4) γ x y q + (bif b then 0 else -1) * inD (sqs 4) γ x y q))
    fun p y => 3 * inO (sqs 4) γ p y := by
  simp only [inT, inD, inO, at7, sqs, mul_sum, ← sum_add_distrib]
  refine family hH g0 4 (fun L _ r => (pos_spin (nkG L (vec 4 L r) γ)).int fun p => ((hasO (nkG ..) (nkG ..) p).mul 3).add ((hasO (nkG ..) (nkG ..) p).mul 0))
    (fun L e r b x y q => ?_) fun L e r p y => ?_
  --> L : ℕ;  e : L ≤ 14;  r : ℕ;  b : Bool;  x y q : V  ⊢ (long)
  · rw [(mean_harm e _ _).X, (mean_harm e _ _).D]; unfold inT inD at7; ring
  --> L : ℕ;  e : L ≤ 14;  r : ℕ;  p y : V
  --> ⊢ γ ^ (L % 2) * (3 * KI (opG (harm L (vec 4 L r)) γ) (opG (harm L (vec 4 L r)) γ) p y + 0 * KI (opG (harm L (vec 4 L r)) γ) (opG (harm L (vec 4 L r)) γ) p y) = nu * (3 * (ga p ^ 2 * ga y ^ 2 * (γ ^ (L % 2) * (rad L 0 * form L (vec 4 L r) (vec 4 L r) ⟪p + y, p + y⟫ ⟪p + y, p - y⟫ ⟪p + y, p + y⟫ ⟪p + y, p - y⟫ ⟪p + y, p + y⟫ ⟪p - y, p - y⟫ γ))))
  · rw [(mean_harm e _ _).O]; unfold inO at7; ring
include g0 in
lemma all_charge : PosI (fun b x y q => sgn b * (g4 x y q * inD (sqs 3) γ x y q + inS mixed γ x (x + q) + inS mixed γ (y - q) y + ga q ^ 2 * bare ⟪q, q⟫ γ))
    fun p y => inO (sqs 3) γ p y + 2 * inS mixed γ p y + ga (p - y) ^ 2 * bare ⟪p - y, p - y⟫ γ := by
  simp only [inD, inO, inS, at4, at7, sqs, show mixed = fun A a C g => ∑ L ∈ range (M + 1), ∑ r ∈ range (rank 3 L),
    g ^ (L % 2) * (rad L 0 * (poly (window L r) C 0 0 g * harm L (vec 3 L r) C a C A a C g)) from rfl, bare,
    show Numerics.leg = leg from rfl, show Numerics.rad = rad from rfl, mul_sum, ← sum_add_distrib]
  let f (L r) : K3 := fun w x y => opG (harm L (vec 3 L r)) γ w x y + poly (window L r) ⟪x - y, x - y⟫ 0 0 γ * KL L w (x - y) * (ga w * ga (x - y))
  have n (L r) : NK (f L r) := (nkG ..).add (nk_bare (F := fun w c => poly (window L r) ⟪c, c⟫ 0 0 γ * KL L w c) (by unfold KL; /-> L r : ℕ  ⊢ PG fun x => poly (window L r) ⟪x.2, x.2⟫ 0 0 γ * leg L ⟪x.1, x.2⟫ (⟪x.1, x.1⟫ * ⟪x.2, x.2⟫) -/ fun_prop))
  have m {L} (e : L ≤ 14) (u a c) : Ex (fun w => KL L w c * atw (harm L u) w a c γ) (rad L 0 * atw (harm L u) c a c γ) := by
    simp only [harm_eq, mul_sum]
    --> ⊢ Ex (fun w => ∑ i ∈ range (L + 1), KL L w c * (KL L w (a + lam L i • c) * at4 (poly (u i)) a c γ)) (∑ i ∈ range (L + 1), rad L 0 * (KL L c (a + lam L i • c) * at4 (poly (u i)) a c γ))
    exact Ex.sum fun i _ => ((ex_leg (.inr ⟨rfl, e⟩) 0 c (a + lam L i • c)).mul (at4 (poly (u i)) a c γ)).congr (by intros; ring) (by rw [if_pos rfl]; /-> i : ℕ;  x✝ : i ∈ range (L + 1)  ⊢ … = at4 (poly (u i)) a c γ * (rad L 0 * KL L c (a + lam L i • c)) -/ ring)
  have k {L} (e : L ≤ 14) (r) (x y u v c : V) (h : x - y = c) (l : u - v = c) :=
    let α := poly (window L r) ⟪c, c⟫ 0 0 γ
    (((((mean_harm e (vec 3 L r) γ (x + y) (u + v) c).mul (ga x * ga y * ga u * ga v)).add ((m e (vec 3 L r) (x + y) c).mul (α * ga c * ga x * ga y))).add
      ((m e (vec 3 L r) (u + v) c).mul (α * ga c * ga u * ga v))).add ((ex_leg (.inr ⟨rfl, e⟩) 0 c c).mul ((α * ga c) ^ 2))).int
      (G := fun w => f L r w x y * f L r w u v) 1 fun w => by simp only [f, opG, fin, h, l, α]; /-> L : ℕ;  e : L ≤ 14;  r : ℕ;  x y u v c : V;  h : x - y = c;  l : u - v = c;  α : ℝ;  w : V  ⊢ (long) -/ ring
  refine family hH g0 3 (fun L _ r => (pos_charge (n L r)).int fun p => (hasO (n L r) (n L r) p).mul 1) (fun L e r b x y q => ?_) fun L e r p y => ?_
  --> L : ℕ;  e : L ≤ 14;  r : ℕ;  b : Bool;  x y q : V  ⊢ (long)
  · have a : x - (x + q) = -q := by abel
    have c : y - q - y = -q := by abel
    rw [KD, k e r _ _ _ _ _ a c]; simp only [a, c, at7, atw, KL, g4, if_true, inner_neg_neg, ga_neg, real_inner_comm _ (-q)]; ring
  --> L : ℕ;  e : L ≤ 14;  r : ℕ;  p y : V  ⊢ (long)
  · rw [KI, k e r _ _ _ _ _ rfl rfl]; simp only [at7, atw, KL, if_true, real_inner_comm (p + y) (p - y)]; ring

omit hH in
lemma Ex.shift {F : V → ℝ} {v} (h : Ex F v) (p : V) : HasInt volume (fun y => F (p - y) * ga (p - y) ^ 2) (nu * v) :=
  HasInt.comp h (Measure.measurePreserving_sub_left volume p) fun _ => rfl

lemma all_cubic (same : ∀ t < cubics, ∀ s < 2, ∀ w x y wx wy xy g, legs t (2 + s) y x w xy wy wx g = legs t s w x y wx wy xy g ∧
      legs t (4 + s) x w y wx (-xy) (-wy) g = legs t s w x y wx wy xy g) :
    PosI (fun b x y q => g4 x y q * (inP (cub (4 + b.toNat) (4 + b.toNat)) γ x y q + 2 * inP (cross (4 + b.toNat)) γ x y q
      + 2 * (inD (cub 0 b.toNat) γ x y q + inD (cub 1 (!b).toNat) γ x y q - inD (cub b.toNat 2) γ x y q) - inT (cub (2 + b.toNat) (2 + b.toNat)) γ x y q))
      fun p y => ga p ^ 2 * ga y ^ 2 * ∑ t ∈ range cubics, poly (Numerics.single t) ⟪p, p⟫ 0 0 γ ^ 2
        + 2 * inO (cub 0 0) γ p y + 2 * inO (cub 1 1) γ p y - inO (cub 0 2) γ p y := by
  simp only [inP, inT, inD, inO, at7, cub, cross, mul_sum, ← sum_add_distrib, ← sum_sub_distrib]
  refine PosI.sum fun t ht => ?_
  --> t : ℕ;  ht : t ∈ range cubics  ⊢ (long)
  have s (b : Bool) := same t (mem_range.1 ht) b.toNat b.toNat_lt
  --> s : ∀ (b : Bool) (w x y wx wy xy g : ℝ), legs t (2 + b.toNat) y x w xy wy wx g = legs t b.toNat w x y wx wy xy g ∧ legs t (4 + b.toNat) x w y wx (-xy) (-wy) g = legs t b.toNat w x y wx wy xy g
  --> ⊢ (long)
  have l (v) (w x y : V) : atw (amp t v) w (x + y) (x - y) γ = legs t v ⟪w, w⟫ ⟪x, x⟫ ⟪y, y⟫ ⟪w, x⟫ ⟪w, y⟫ ⟪x, y⟫ γ := by
    unfold atw legs; dots [real_inner_comm x y]; /-> ⊢ amp t v ⟪w, w⟫ (⟪w, x⟫ + ⟪w, y⟫) (⟪w, x⟫ - ⟪w, y⟫) (⟪x, x⟫ + ⟪x, y⟫ + (⟪x, y⟫ + ⟪y, y⟫)) (⟪x, x⟫ + ⟪x, y⟫ - (⟪x, y⟫ + ⟪y, y⟫)) (⟪x, x⟫ - ⟪x, y⟫ - (⟪x, y⟫ - ⟪y, y⟫)) γ = amp t v ⟪w, w⟫ (⟪w, x⟫ + ⟪w, y⟫) (⟪w, x⟫ - ⟪w, y⟫) (⟪x, x⟫ + 2 * ⟪x, y⟫ + ⟪y, y⟫) (⟪x, x⟫ - ⟪y, y⟫) (⟪x, x⟫ - 2 * ⟪x, y⟫ + ⟪y, y⟫) γ -/ ring_nf
  have B (b : Bool) : sw (opG (amp t b.toNat) γ) = opG (amp t (2 + b.toNat)) γ := by
    funext w x y; simp only [sw, opG, fin, l, (s b ..).1, real_inner_comm x y, real_inner_comm w]; /-> w x y : V  ⊢ legs t b.toNat ⟪y, y⟫ ⟪x, x⟫ ⟪w, w⟫ ⟪x, y⟫ ⟪w, y⟫ ⟪w, x⟫ γ * (ga y * ga x * ga w) = legs t b.toNat ⟪y, y⟫ ⟪x, x⟫ ⟪w, w⟫ ⟪x, y⟫ ⟪w, y⟫ ⟪w, x⟫ γ * (ga w * ga x * ga y) -/ ring
  have P (b : Bool) : flip (opG (amp t b.toNat) γ) = opP (amp t (4 + b.toNat)) γ := by
    funext w x y
    --> w x y : V  ⊢ flip (opG (amp t b.toNat) γ) w x y = opP (amp t (4 + b.toNat)) γ w x y
    have := l (4 + b.toNat) w x (-y)
    --> this : atw (amp t (4 + b.toNat)) w (x + -y) (x - -y) γ = legs t (4 + b.toNat) ⟪w, w⟫ ⟪x, x⟫ ⟪-y, -y⟫ ⟪w, x⟫ ⟪w, -y⟫ ⟪x, -y⟫ γ
    simp only [← sub_eq_add_neg, sub_neg_eq_add, inner_neg_neg] at this
    --> this : atw (amp t (4 + b.toNat)) w (x - y) (x + y) γ = legs t (4 + b.toNat) ⟪w, w⟫ ⟪x, x⟫ ⟪y, y⟫ ⟪w, x⟫ ⟪w, -y⟫ ⟪x, -y⟫ γ
    simp only [flip, opG, opP, fin, l, this, inner_neg_right, (s b ..).2, real_inner_comm w x]; /-> ⊢ legs t b.toNat ⟪x, x⟫ ⟪w, w⟫ ⟪y, y⟫ ⟪w, x⟫ ⟪x, y⟫ ⟪w, y⟫ γ * (ga x * ga w * ga y) = legs t b.toNat ⟪x, x⟫ ⟪w, w⟫ ⟪y, y⟫ ⟪w, x⟫ ⟪x, y⟫ ⟪w, y⟫ γ * (ga w * ga x * ga y) -/ ring
  have nG (v) := nkG' t v γ
  --> nG : ∀ (v : ℕ), NK (opG (amp t v) γ)  ⊢ (long)
  have nP (v) := nkP' t v γ
  --> nP : ∀ (v : ℕ), NK (opP (amp t v) γ)  ⊢ (long)
  have := pos_cubic (f := fun b => opG (amp t b.toNat) γ) (fun _ => nG _) (fun b => by rw [B]; exact nG _) (fun b => by rw [P]; /-> b : Bool  ⊢ NK (opP (amp t (4 + b.toNat)) γ) -/ exact nP _)
    (PG.bm (a := fun p => nu * poly (Numerics.single t) ⟪p, p⟫ 0 0 γ) (by fun_prop))
  simp only [B, P] at this
  have O (u v p) := hasO (nG u) (nG v) p
  --> O : ∀ (u v : ℕ) (p : V), HasInt volume (KI (opG (amp t u) γ) (opG (amp t v) γ) p) (KO (opG (amp t u) γ) (opG (amp t v) γ) p)
  --> ⊢ (long)
  refine (this.int fun p => ((((HasInt.mul (ex_const 1) (nu * (poly (Numerics.single t) ⟪p, p⟫ 0 0 γ * ga p) ^ 2)).add ((O 0 0 p).mul 2)).add ((O 1 1 p).mul 2)).add
    ((O 0 2 p).mul (-1))).congr (fun _ => rfl) (by simp only [Bool.toNat_false, Bool.toNat_true]; ring)).nu (fun b x y q => ?_) fun p y => ?_
  --> b : Bool;  x y q : V  ⊢ (long)
  · have e := congrFun₃ (P b) y (x + q) (y - q)
    --> e : flip (opG (amp t b.toNat) γ) y (x + q) (y - q) = opP (amp t (4 + b.toNat)) γ y (x + q) (y - q)
    --> ⊢ (long)
    rw [flip] at e
    --> e : opG (amp t b.toNat) γ (x + q) y (y - q) = opP (amp t (4 + b.toNat)) γ y (x + q) (y - q)  ⊢ (long)
    have c : x + q + (y - q) = x + y := by abel
    simp only [(mean_amp hH _ _ _ _).P, (mean_amp hH _ _ _ _).D, (mean_amp hH _ _ _ _).X, KC, e]
    simp only [opP, fin, atw, c, inP, inD, inT, at7, g4, Bool.toNat_false, Bool.toNat_true, add_zero]
    generalize x + q - (y - q) = z
    --> z : V  ⊢ (long)
    rw [show (⟪x - y, x - y⟫ + 2 * ⟪x - y, x + y⟫ + ⟪x + y, x + y⟫) / 4 = ⟪x, x⟫ by dots [real_inner_comm x y]; /-> ⊢ (⟪x, x⟫ - ⟪x, y⟫ - (⟪x, y⟫ - ⟪y, y⟫) + 2 * (⟪x, x⟫ - ⟪x, y⟫ + (⟪x, y⟫ - ⟪y, y⟫)) + (⟪x, x⟫ + ⟪x, y⟫ + (⟪x, y⟫ + ⟪y, y⟫))) / 4 = ⟪x, x⟫ -/ ring,
      show (⟪x - y, x - y⟫ - 2 * ⟪x - y, x + y⟫ + ⟪x + y, x + y⟫) / 4 = ⟪y, y⟫ by dots [real_inner_comm x y]; /-> ⊢ (⟪x, x⟫ - ⟪x, y⟫ - (⟪x, y⟫ - ⟪y, y⟫) - 2 * (⟪x, x⟫ - ⟪x, y⟫ + (⟪x, y⟫ - ⟪y, y⟫)) + (⟪x, x⟫ + ⟪x, y⟫ + (⟪x, y⟫ + ⟪y, y⟫))) / 4 = ⟪y, y⟫ -/ ring,
      show (⟪z, x + y⟫ - ⟪x - y, z⟫) / 2 = ⟪y, z⟫ by dots [real_inner_comm x z, real_inner_comm y z]; /-> ⊢ (⟪x, z⟫ + ⟪y, z⟫ - (⟪x, z⟫ - ⟪y, z⟫)) / 2 = ⟪y, z⟫ -/ ring,
      show (⟪x + y, x + y⟫ - ⟪x - y, x + y⟫) / 2 = ⟪y, x + y⟫ by dots [real_inner_comm x y]; /-> ⊢ (⟪x, x⟫ + ⟪x, y⟫ + (⟪x, y⟫ + ⟪y, y⟫) - (⟪x, x⟫ - ⟪x, y⟫ + (⟪x, y⟫ - ⟪y, y⟫))) / 2 = ⟪x, y⟫ + ⟪y, y⟫ -/ ring]
    ring
  --> p y : V  ⊢ (long)
  · simp only [(mean_amp hH _ _ _ _).O, inO, at7]; ring

omit hH in include g0 in
lemma all_tails : PosI (fun b x y q => sgn b * (inS (fun A a C g => ∑ t ∈ range tails, fac (order t) * occupied t A a C g) γ x (x + q)
      + inS (fun A a C g => ∑ t ∈ range tails, fac (order t) * occupied t A a C g) γ (y - q) y - g4 x y q * inD lows γ x y q))
    fun p y => 4 * ga (p - y) ^ 2 * ∑ t ∈ range tails, fac (order t) * (γ ^ parity t * poly (orbital t) ⟪p - y, p - y⟫ 0 0 γ ^ 2)
      - 4 * ga p ^ 2 * ga y ^ 2 * ∑ t ∈ range tails, series t (⟪p, p⟫ / 2) * (γ ^ parity t * poly (orbital t) ⟪y, y⟫ 0 0 γ ^ 2) := by
  simp only [inS, inD, at4, at7, lows, mul_sum, ← sum_add_distrib, ← sum_sub_distrib]
  refine PosI.sum fun t _ => ?_
  --> t : ℕ;  x✝ : t ∈ range tails  ⊢ (long)
  have pg : PG fun p : V => poly (orbital t) ⟪p, p⟫ 0 0 γ := by fun_prop
  have e := (pg.pow 2).ex
  --> e : Ex (fun x => poly (orbital t) ⟪x, x⟫ 0 0 γ ^ 2) (av fun x => poly (orbital t) ⟪x, x⟫ 0 0 γ ^ 2)
  --> ⊢ (long)
  have h := pos_tail (order t) pg e (negative t != 0)
  --> h : Pos (fun b x y q => R (order t) x (x + q) * (sgn (negative t != 0) * sgn b * (poly (orbital t) ⟪y, y⟫ 0 0 γ * ga y * (poly (orbital t) ⟪y - q, y - q⟫ 0 0 γ * ga (y - q))))) fun p => R (order t) p p * (2 * nu * av fun x => poly (orbital t) ⟪x, x⟫ 0 0 γ ^ 2)
  --> ⊢ (long)
  have s (x) : series t x = fac (order t) * en (order t) x := by
    rw [en, mul_sum, series]; /-> ⊢ ∑ k ∈ range (order t + 1), Numerics.fac (order t) / Numerics.fac k * x ^ k = ∑ i ∈ range (order t + 1), fac (order t) * (x ^ i / ↑i.factorial) -/ exact sum_congr rfl fun _ _ => by unfold Numerics.fac fac; /-> x✝ : x✝¹ ∈ range (order t + 1)  ⊢ ↑(order t).factorial / ↑x✝¹.factorial * x ^ x✝¹ = ↑(order t).factorial * (x ^ x✝¹ / ↑x✝¹.factorial) -/ ring
  refine (((h.plus h.exch).int fun p => (((e.shift p).mul 4).add (HasInt.mul e (-4 * ga p ^ 2 * en (order t) (⟪p, p⟫ / 2)))).congr (fun _ => rfl)
    (by rw [R_diag]; ring)).mul (c := fac (order t) * γ ^ parity t) (by unfold fac; positivity)).congr (fun b x y q => ?_) fun p y => by rw [s]; /-> p y : V  ⊢ 4 * ga (p - y) ^ 2 * (fac (order t) * …) - 4 * ga p ^ 2 * ga y ^ 2 * (fac (order t) * en (order t) (⟪p, p⟫ / 2) * …) = fac (order t) * γ ^ parity t * (4 * (poly (orbital t) ⟪p - y, p - y⟫ 0 0 γ ^ 2 * ga (p - y) ^ 2) + -4 * ga p ^ 2 * en (order t) (⟪p, p⟫ / 2) * ((fun x => poly (orbital t) ⟪x, x⟫ 0 0 γ ^ 2) y * ga y ^ 2)) -/ ring
  --> b : Bool;  x y q : V  ⊢ (long)
  have o (u v c : V) (h : u - v = c) : occupied t ⟪u + v, u + v⟫ ⟪u + v, c⟫ ⟪c, c⟫ γ = sgn (negative t != 0) * (γ ^ parity t *
      (poly (orbital t) ⟪u, u⟫ 0 0 γ * poly (orbital t) ⟪v, v⟫ 0 0 γ)) ∧ (⟪u + v, u + v⟫ - ⟪c, c⟫) / 8 = ⟪u, v⟫ / 2 := by
    subst h; unfold occupied
    --> h : Pos (fun b x y q => R (order t) x (x + q) * (sgn (negative t != 0) * sgn b * (poly (orbital t) ⟪y, y⟫ 0 0 γ * ga y * (poly (orbital t) ⟪y - q, y - q⟫ 0 0 γ * ga (y - q))))) fun p => R (order t) p p * (2 * nu * av fun x => poly (orbital t) ⟪x, x⟫ 0 0 γ ^ 2)
    --> ⊢ (if negative t = 0 then 1 else -1) * (γ ^ parity t * (poly (orbital t) ((⟪u + v, u + v⟫ + 2 * ⟪u + v, u - v⟫ + ⟪u - v, u - v⟫) / 4) 0 0 γ * poly (orbital t) ((⟪u + v, u + v⟫ - 2 * ⟪u + v, u - v⟫ + ⟪u - v, u - v⟫) / 4) 0 0 γ)) = … ∧ (⟪u + v, u + v⟫ - ⟪u - v, u - v⟫) / 8 = ⟪u, v⟫ / 2
    rw [show (if negative t = 0 then 1 else -1) = sgn (negative t != 0) by cases negative t <;> rfl]
    --> ⊢ sgn (negative t != 0) * … = … ∧ …
    dots [real_inner_comm u v]; constructor <;> ring_nf
  have a : x - (x + q) = -q := by abel
  have c : y - q - y = -q := by abel
  simp only [R, a, c, o _ _ _ a, o _ _ _ c, s, g4, ga_neg, ← sub_eq_add_neg, sub_neg_eq_add, sub_sub_cancel, real_inner_comm y (y - q)]; ring
end

end EP
end

/-! ## The numerical facts give the bound -/
noncomputable section
namespace EP
open MeasureTheory Finset
open Numerics (H M cubics tails slack poly lam zonal rank vec window tri orbital order parity negative series occupied mixed bare amp legs
  degree coef spot place index3 index4 plain upper width strength)
open scoped RealInnerProductSpace

structure Degrees : Prop where
  H : 1 ≤ H ∧ H ≤ 7
  vec : ∀ f < 6, ∀ L < M + 1, ∀ r < rank f L, ∀ i < L + 1, degree (vec f L r i) ≤ (M - L) / 2
  window : ∀ L < M + 1, ∀ r < rank 3 L, degree (window L r) ≤ (M - L) / 2
  tri : ∀ t < cubics, ∀ v < 6, ∀ L < Numerics.H + 1, ∀ n < Numerics.H + 1 - L, ∀ i < L + 1, degree (tri t v L n i) ≤ Numerics.H - L - n
  single : ∀ t < cubics, degree (Numerics.single t) ≤ Numerics.H
  tail : ∀ t < tails, order t + parity t + 2 * degree (orbital t) ≤ M

def Q (p : ℕ) : C4 := fun i j k l => coef (spot p + index4 i j k l)
def Phi (ch : ℕ) : C7 := fun i j k l u v w => coef (place ch (index4 i j k l) + index3 u v w)
def total (ch : ℕ) : F7 := fun A a B b e C g =>
  let s (f) := sqs f A a B b e C g
  let c (u v) := cub u v A a B b e C g
  match ch with
  | 0 => s 0 + c 4 4 + 2 * cross 4 A a B b e C g + 10 * slack
  | 1 => s 2 + s 3 - s 4 - lows A a B b e C g + 2 * (c 0 0 + c 1 1 - c 0 2)
  | 2 => -(2 * s 4) - c 2 2
  | 3 => s 1 + c 5 5 + 2 * cross 5 A a B b e C g + 10 * slack
  | 4 => s 2 - s 3 + lows A a B b e C g + 2 * (c 0 1 + c 1 0 - c 1 2)
  | _ => -s 5 - c 3 3
def resid (ch : ℕ) : F7 := fun A a B b e C g => q7 (Phi ch) M one A a B b e C g - total ch A a B b e C g
def resid4 : F4 := fun A a C g => p4 (Q 4) M A a C g - (mixed A a C g + ∑ t ∈ range tails, fac (order t) * occupied t A a C g)

section
variable {n : ℕ} {A a B b e C g : (Fin n → ℝ) → ℝ}
lemma IsP.leg (h : IsP 1 A) (k : IsP 2 B) {L} : IsP L fun v => leg L (A v) (B v) :=
  .sum fun i _ => ((h.pow (L - 2 * i)).smul _).mul (k.pow i)
variable (D : Degrees) (hA : IsP 1 A) (ha : IsP 1 a) (hB : IsP 1 B) (hb : IsP 1 b) (he : IsP 1 e) (hC : IsP 1 C) (hg : IsP 1 g)
include hA ha hC hg in
lemma isP_poly {p d} (h : degree p ≤ d) : IsP d fun v => poly p (A v) (a v) (C v) (g v) := (hA.p4 ha hC hg).mono h
include hA hg in
lemma isP_radial {p d} (h : degree p ≤ d) : IsP d fun v => poly p (A v) 0 0 (g v) := isP_poly hA (.const ..) (.const ..) hg h
include hA ha hC in
lemma isP_norm {s} : IsP 1 fun v => Numerics.norm s (A v) (a v) (C v) := by unfold Numerics.norm; /-> ⊢ IsP 1 fun v => A v + s * (2 * a v + s * C v) -/ lin
include hA ha hB hb he hC in
lemma isP_zonal {L i j} : IsP L fun v => zonal L i j (A v) (a v) (B v) (b v) (e v) (C v) :=
  IsP.leg (by lin) ((isP_norm hA ha hC).times (isP_norm hB hb hC))
include hA ha hB hb he hC hg in
lemma isP_harm {L d} {u : ℕ → ℕ} (h : ∀ i < L + 1, degree (u i) ≤ d) : IsP (L + d) fun v => harm L u (B v) (b v) (e v) (A v) (a v) (C v) (g v) :=
  .sum fun i k => (IsP.leg (by lin) (hB.times (isP_norm hA ha hC))).times (isP_poly hA ha hC hg (h i k))
include D hA ha hB hb he hC hg in
lemma isP_amp {t u} (ht : t < cubics) (hu : u < 6) : IsP H fun v => amp t u (B v) (b v) (e v) (A v) (a v) (C v) (g v) :=
  .sum fun L hL => .sum fun k hk => (hB.pow k).mul (isP_harm hA ha hB hb he hC hg (D.tri t ht u hu L hL k hk))
include D hA ha hB hb he hC hg in
lemma isP_sqs (f) (hf : f < 6 := by omega) : IsP M fun v => sqs f (A v) (a v) (B v) (b v) (e v) (C v) (g v) :=
  .sum fun L hL => .sum fun r hr => (hg.pow (L % 2)).mul ((IsP.sum fun i hi => (isP_poly hA ha hC hg (D.vec f hf L hL r hr i hi)).times
    (.sum fun j hj => (isP_zonal hA ha hB hb he hC).times (isP_poly hB hb hC hg (D.vec f hf L hL r hr j hj)))).smul _) (by unfold M at *; /-> hL : L < 2 * H + 1  ⊢ 1 * (L % 2) + ((2 * H - L) / 2 + (L + (2 * H - L) / 2)) ≤ 2 * H -/ omega)
include D hA ha hB hb he hC hg in
lemma isP_cub (u w) (hu : u < 6 := by omega) (hw : w < 6 := by omega) : IsP M fun v => cub u w (A v) (a v) (B v) (b v) (e v) (C v) (g v) :=
  .sum fun t ht => .sum fun L hL => .sum fun k hk => .sum fun i hi => (isP_poly hA ha hC hg (D.tri t ht u hu L hL k hk i hi)).mul
    (.sum fun j hj => (isP_zonal (L := L) hA ha hB hb he hC).times (.sum fun l hl =>
      (isP_poly hB hb hC hg ((D.tri t ht w hw L hL l hl j hj).trans (Nat.sub_le ..))).smul _)) (by unfold M; /-> ⊢ H - L - k + (L + (H - L)) ≤ 2 * H -/ omega)
include D hA ha hB hb he hC hg in
lemma isP_cross (u) (hu : u < 6 := by omega) : IsP M fun v => cross u (A v) (a v) (B v) (b v) (e v) (C v) (g v) :=
  .sum fun t ht => (isP_radial (by lin) hg (D.single t ht)).mul (isP_amp D hB hb (by lin) (by lin) (by lin) hC hg ht hu) (by unfold M; /-> ⊢ H + H ≤ 2 * H -/ omega)
include hA in
lemma isP_series (t) : IsP (order t) fun v => series t (A v) := .sum fun k _ => ((hA.pow k).smul _).mono (by omega)
include hA ha hC hg in
lemma isP_occupied (t) : IsP (parity t + 2 * degree (orbital t)) fun v => occupied t (A v) (a v) (C v) (g v) :=
  ((hg.pow (parity t)).mul ((isP_radial (p := orbital t) (by lin) hg le_rfl).times (isP_radial (p := orbital t) (by lin) hg le_rfl))).smul _
include D hA ha hB hb hC hg in
lemma isP_lows : IsP M fun v => lows (A v) (a v) (B v) (b v) (e v) (C v) (g v) :=
  .sum fun t ht => have := D.tail t ht
    ((isP_series (by lin) t).mul (isP_occupied hB hb hC hg t)).add ((isP_series (by lin) t).mul (isP_occupied hA ha hC hg t))
include hA ha hB hb he hC hg in
lemma isP_q7 {c d m} : IsP d fun v => q7 c d m (A v) (a v) (B v) (b v) (e v) (C v) (g v) := hA.p4' ha hB hb fun _ _ _ _ => he.p3 hC hg
include D hA ha hB hb he hC hg in
lemma isP_resid (ch) : IsP M fun v => resid ch (A v) (a v) (B v) (b v) (e v) (C v) (g v) := by
  refine (isP_q7 hA ha hB hb he hC hg).sub ?_
  --> ⊢ IsP M fun v => total ch (A v) (a v) (B v) (b v) (e v) (C v) (g v)
  rcases ch with _ | _ | _ | _ | _ | _ <;> simp only [total] <;> lin <;> with_reducible first
    | exact isP_sqs D hA ha hB hb he hC hg _ | exact isP_cub D hA ha hB hb he hC hg _ _
    | exact isP_cross D hA ha hB hb he hC hg _ | exact isP_lows D hA ha hB hb hC hg
include D hA ha hC hg in
lemma isP_mixed : IsP M fun v => mixed (A v) (a v) (C v) (g v) :=
  .sum fun L hL => .sum fun r hr => (hg.pow (L % 2)).mul (((isP_radial hC hg (D.window L hL r hr)).times
    (isP_harm hA ha hC ha hC hC hg (D.vec 3 (by omega) L hL r hr))).smul _) (by unfold M at *; omega)
include D hC hg in
lemma isP_bare : IsP M fun v => bare (C v) (g v) :=
  .sum fun L hL => .sum fun r hr => (hg.pow (L % 2)).mul ((((isP_radial hC hg (D.window L hL r hr)).pow 2).times
    (hC.leg (L := L) (hC.times hC))).smul _) (by unfold M at *; /-> hL : L < 2 * H + 1  ⊢ 1 * (L % 2) + ((2 * H - L) / 2 * 2 + L) ≤ 2 * H -/ omega)
end

lemma peel {m : ℕ} {f : ℕ → ℝ} {δ : ℝ} (i : ℕ) (h : ∑ i ∈ range m, f i ≤ δ) (p : ∀ i, 0 ≤ f i := by intro; positivity) (k : i < m := by omega) : f i ≤ δ :=
  (single_le_sum (fun i _ => p i) (mem_range.2 k)).trans h

lemma same_legs (D : Degrees) (F : Facts) : ∀ t < cubics, ∀ s < 2, ∀ w x y wx wy xy g, legs t (2 + s) y x w xy wy wx g = legs t s w x y wx wy xy g ∧
    legs t (4 + s) x w y wx (-xy) (-wy) g = legs t s w x y wx wy xy g := by
  intro t ht s hs w x y wx wy xy g
  --> t : ℕ;  ht : t < cubics;  s : ℕ;  hs : s < 2;  w x y wx wy xy g : ℝ
  obtain ⟨-, -, -, -, -, -, F, -⟩ := F
  --> F : ∀ ts < 2 * cubics, ∀ i < H + 1, ∀ j < H + 1 - i, ∀ k < H + 1 - i - j, ∀ l < H + 1 - i - j - k, ∀ u < H + 1 - i - j - k - l, ∀ v < H + 1 - i - j - k - l - u, ∀ w < H + 1 - i - j - k - l - u - v, Numerics.differ (ts / 2) (ts % 2) ↑i ↑j ↑k ↑l ↑u ↑v ↑w ≤ 0
  have z (m : Fin 7 → ℕ) (h : ∑ i, m i ≤ H) : Numerics.differ t s (m 0) (m 1) (m 2) (m 3) (m 4) (m 5) (m 6) ≤ 0 := by
    rw [Fin.sum_univ_seven] at h
    --> h : m 0 + m 1 + m 2 + m 3 + m 4 + m 5 + m 6 ≤ H
    have := F (2 * t + s) (by omega) (m 0) (by omega) (m 1) (by omega) (m 2) (by omega) (m 3) (by omega) (m 4) (by omega) (m 5) (by omega) (m 6) (by omega)
    --> this : Numerics.differ ((2 * t + s) / 2) ((2 * t + s) % 2) ↑(m 0) ↑(m 1) ↑(m 2) ↑(m 3) ↑(m 4) ↑(m 5) ↑(m 6) ≤ 0
    rwa [show (2 * t + s) / 2 = t by omega, show (2 * t + s) % 2 = s by omega] at this
  have k {a b : ℝ} (h : |a| + |b| ≤ 0) : a = 0 ∧ b = 0 := by grind
  constructor <;> apply sub_eq_zero.1
  --> ⊢ legs t (2 + s) y x w xy wy wx g - legs t s w x y wx wy xy g = 0
  · exact IsP.vanish (f := fun v => legs t (2 + s) (v 2) (v 1) (v 0) (v 5) (v 4) (v 3) (v 6) - legs t s (v 0) (v 1) (v 2) (v 3) (v 4) (v 5) (v 6))
      (by apply IsP.sub <;> apply isP_amp D <;> lin <;> omega) (fun m h => (k (z m h)).1) ![w, x, y, wx, wy, xy, g]
  --> ⊢ legs t (4 + s) x w y wx (-xy) (-wy) g - legs t s w x y wx wy xy g = 0
  · exact IsP.vanish (f := fun v => legs t (4 + s) (v 1) (v 0) (v 2) (v 3) (-v 5) (-v 4) (v 6) - legs t s (v 0) (v 1) (v 2) (v 3) (v 4) (v 5) (v 6))
      (by apply IsP.sub <;> apply isP_amp D <;> lin <;> omega) (fun m h => (k (z m h)).2) ![w, x, y, wx, wy, xy, g]

lemma mismatch_eq (C g : ℕ) : Numerics.mismatch C g = ∑ A ∈ range (M + 1 - C - g), ∑ a ∈ range (M + 1 - C - g - A), ∑ B ∈ range (M + 1 - C - g - A - a),
    ∑ b ∈ range (M + 1 - C - g - A - a - B), ∑ e ∈ range (M + 1 - C - g - A - a - B - b), ∑ ch ∈ range 6, |resid ch A a B b e C g| := by
  have six (f : ℕ → ℝ) : ∑ i ∈ range 6, f i = f 0 + f 1 + f 2 + f 3 + f 4 + f 5 := by simp [sum_range_succ]
  simp only [six]
  rfl

lemma hull7 (D : Degrees) (F : Facts) (ch) (hch : ch < 6) : Hull M (slack / 2048 ^ M) fun v : Fin 7 → ℝ => resid ch (v 0) (v 1) (v 2) (v 3) (v 4) (v 5) (v 6) := by
  obtain ⟨-, -, -, -, -, -, -, F, -⟩ := F
  --> F : ∀ n < (M + 1) * (M + 1), M < n / (M + 1) + n % (M + 1) ∨ Numerics.mismatch (n / (M + 1)) (n % (M + 1)) * (Numerics.lebesgue 7 * 2048 ^ M) ≤ slack
  have p : 0 < lebesgue 7 M M := by unfold lebesgue; /-> ⊢ 0 < ∏ k ∈ range M, (1 + ↑(2 * (7 + M)) / ↑(k + 1)) -/ positivity
  rw [show Numerics.lebesgue 7 = lebesgue 7 M M from rfl] at F
  --> F : ∀ n < (M + 1) * (M + 1), M < n / (M + 1) + n % (M + 1) ∨ … * (lebesgue 7 M M * 2048 ^ M) ≤ slack
  refine ((isP_resid D (.var 0) (.var 1) (.var 2) (.var 3) (.var 4) (.var 5) (.var 6) ch).hull (δ := slack / (lebesgue 7 M M * 2048 ^ M)) fun m h => ?_).congr
    (fun _ => rfl) (by field_simp)
  --> m : Fin 7 → ℕ;  h : ∑ i, m i ≤ M
  --> ⊢ |resid ch (pt m 0) (pt m 1) (pt m 2) (pt m 3) (pt m 4) (pt m 5) (pt m 6)| ≤ slack / (lebesgue 7 M M * 2048 ^ M)
  rw [Fin.sum_univ_seven] at h
  --> h : m 0 + m 1 + m 2 + m 3 + m 4 + m 5 + m 6 ≤ M
  have := F ((M + 1) * m 5 + m 6) (by have := Nat.mul_le_mul_left (M + 1) (show m 5 + 1 ≤ M + 1 by omega); rw [mul_add_one] at this; /-> this : (M + 1) * m 5 + (M + 1) ≤ (M + 1) * (M + 1)  ⊢ (M + 1) * m 5 + m 6 < (M + 1) * (M + 1) -/ omega)
  --> this : M < ((M + 1) * m 5 + m 6) / (M + 1) + ((M + 1) * m 5 + m 6) % (M + 1) ∨ Numerics.mismatch (((M + 1) * m 5 + m 6) / (M + 1)) (((M + 1) * m 5 + m 6) % (M + 1)) * (lebesgue 7 M M * 2048 ^ M) ≤ slack
  rw [Nat.mul_add_div (by omega), Nat.mul_add_mod, Nat.div_eq_of_lt (by omega), Nat.mod_eq_of_lt (by omega), add_zero, ← le_div_iff₀ (by positivity), mismatch_eq] at this
  --> this : M < m 5 + m 6 ∨ ∑ A ∈ range (M + 1 - m 5 - m 6), ∑ a ∈ range (M + 1 - m 5 - m 6 - A), ∑ B ∈ range (M + 1 - m 5 - m 6 - A - a), ∑ b ∈ range (M + 1 - m 5 - m 6 - A - a - B), ∑ e ∈ range (M + 1 - m 5 - m 6 - A - a - B - b), ∑ ch ∈ range 6, |resid ch ↑A ↑a ↑B ↑b ↑e ↑(m 5) ↑(m 6)| ≤ slack / (lebesgue 7 M M * 2048 ^ M)
  exact peel (f := fun ch => |resid ch _ _ _ _ _ _ _|) ch (peel (m 4) (peel (m 3) (peel (m 2) (peel (m 1) (peel (m 0) (this.resolve_left (by omega)) :) :) :) :) :)

lemma four_zero (F : Facts) (s) (hs : s < 2) (xx yy zz xy xz yz) : four (fun ch => Phi (3 * s + ch)) M fac xx yy zz xy xz yz (1 - (xx + yy + zz) / 4) = 0 := by
  obtain ⟨-, -, -, -, -, -, -, -, F, -⟩ := F
  --> F : ∀ i < M + 1, ∀ j < M + 1 - i, ∀ k < M + 1 - i - j, Numerics.leftover i j k ≤ 0
  refine IsP.vanish (d := M) (f := fun v => four (fun ch => Phi (3 * s + ch)) M fac (v 0) (v 1) (v 2) (v 3) (v 4) (v 5) (1 - (v 0 + v 1 + v 2) / 4))
    (by unfold four three chan; lin <;> apply isP_q7 <;> lin) (fun m h => ?_) ![xx, yy, zz, xy, xz, yz]
  --> m : Fin (Nat.succ 0).succ.succ.succ.succ.succ → ℕ;  h : ∑ i, m i ≤ M
  --> ⊢ four (fun ch => Phi (3 * s + ch)) M fac (pt m 0) (pt m 1) (pt m 2) (pt m 3) (pt m 4) (pt m 5) (1 - (pt m 0 + pt m 1 + pt m 2) / 4) = 0
  rw [Fin.sum_univ_six] at h
  --> h : m 0 + m 1 + m 2 + m 3 + m 4 + m 5 ≤ M
  have e (i j k : ℕ) : Numerics.leftover i j k = ∑ s ∈ range 2, ∑ u ∈ range (M + 1 - i - j - k), ∑ v ∈ range (M + 1 - i - j - k - u), ∑ w ∈ range (M + 1 - i - j - k - u - v),
      |four (fun ch => Phi (3 * s + ch)) M fac i j k u v w (1 - (i + j + k) / 4)| := by
    rfl
  have := F (m 0) (by omega) (m 1) (by omega) (m 2) (by omega)
  --> this : Numerics.leftover (m 0) (m 1) (m 2) ≤ 0
  rw [e] at this
  --> this : ∑ s ∈ range 2, ∑ u ∈ range (M + 1 - m 0 - m 1 - m 2), ∑ v ∈ range (M + 1 - m 0 - m 1 - m 2 - u), ∑ w ∈ range (M + 1 - m 0 - m 1 - m 2 - u - v), |four (fun ch => Phi (3 * s + ch)) M fac (↑(m 0)) (↑(m 1)) (↑(m 2)) (↑u) (↑v) (↑w) (1 - (↑(m 0) + ↑(m 1) + ↑(m 2)) / 4)| ≤ 0
  exact abs_nonpos_iff.1 (peel (m 5) (peel (m 4) (peel (m 3) (peel s this :) :) :) :)

lemma diagonal_eq (A a C g) : Numerics.diagonal A a C g = sqs 2 A a A a A C g + sqs 3 A a A a A C g + 3 * sqs 4 A a A a A C g + 2 * sqs 5 A a A a A C g
    + 2 * cub 0 0 A a A a A C g + 2 * cub 1 1 A a A a A C g - cub 0 2 A a A a A C g := rfl

lemma small (D : Degrees) (F : Facts) : (∀ x y z g, p4 (Q 0) M x y z g = Numerics.flat z g ∧
    p4 (Q 1) M x y z g = 2 * mixed (9 * x / 4 + 3 * y + z) (3 * x / 4 - y - z) (x / 4 - y + z) g ∧
    p4 (Q 2) M x y z g = Numerics.cost x y z g ∧ p4 (Q 3) M x y z g = bare x g) ∧
    Hull M (slack / 2048 ^ M) fun v : Fin 4 → ℝ => resid4 (v 0) (v 1) (v 2) (v 3) := by
  obtain ⟨-, -, -, -, -, -, -, -, -, F, -⟩ := F
  --> F : ∀ i < M + 1, ∀ j < M + 1 - i, ∀ k < M + 1 - i - j, ∀ l < M + 1 - i - j - k, Numerics.inexact ↑i ↑j ↑k ↑l ≤ 0 ∧ |Numerics.dense (spot 4) M ↑i ↑j ↑k ↑l - (mixed ↑i ↑j ↑k ↑l + ∑ t ∈ range tails, Numerics.fac (order t) * occupied t ↑i ↑j ↑k ↑l)| * (Numerics.lebesgue 4 * 2048 ^ M) ≤ slack
  have : 0 < lebesgue 4 M M := by unfold lebesgue; /-> ⊢ 0 < ∏ k ∈ range M, (1 + ↑(2 * (4 + M)) / ↑(k + 1)) -/ positivity
  have Z (m : Fin 4 → ℕ) (h : ∑ i, m i ≤ M) :=
    have h := Fin.sum_univ_four m ▸ h
    F (m 0) (by omega) (m 1) (by omega) (m 2) (by omega) (m 3) (by omega)
  --> Z : ∀ (m : Fin 4 → ℕ), ∑ i, m i ≤ M → Numerics.inexact ↑(m 0) ↑(m 1) ↑(m 2) ↑(m 3) ≤ 0 ∧ |Numerics.dense (spot 4) M ↑(m 0) ↑(m 1) ↑(m 2) ↑(m 3) - (mixed ↑(m 0) ↑(m 1) ↑(m 2) ↑(m 3) + ∑ t ∈ range tails, Numerics.fac (order t) * occupied t ↑(m 0) ↑(m 1) ↑(m 2) ↑(m 3))| * (Numerics.lebesgue 4 * 2048 ^ M) ≤ slack
  have k {a b c d : ℝ} (h : |a| + |b| + |c| + |d| ≤ 0) : a = 0 ∧ b = 0 ∧ c = 0 ∧ d = 0 := by clear * - h; grind
  have p {c} : IsP M fun v : Fin 4 → ℝ => p4 c M (v 0) (v 1) (v 2) (v 3) := .p4 (.var _) (.var _) (.var _) (.var _)
  refine ⟨fun x y z g => ?_, ?_⟩
  --> x y z g : ℝ
  --> ⊢ p4 (Q 0) M x y z g = Numerics.flat z g ∧ p4 (Q 1) M x y z g = 2 * mixed (9 * x / 4 + 3 * y + z) (3 * x / 4 - y - z) (x / 4 - y + z) g ∧ p4 (Q 2) M x y z g = Numerics.cost x y z g ∧ p4 (Q 3) M x y z g = bare x g
  · have v {c} (G : F4) (h : IsP M fun v : Fin 4 → ℝ => G (v 0) (v 1) (v 2) (v 3)) (Z) : p4 c M x y z g = G x y z g :=
      sub_eq_zero.1 (((p (c := c)).sub h).vanish Z ![x, y, z, g])
    have o (t) := ((IsP.var (3 : Fin 4)).pow (parity t)).times ((isP_radial (p := orbital t) (.var 2) (.var 3) le_rfl).pow 2)
    --> o : ∀ (t : ℕ), IsP (1 * parity t + degree (orbital t) * 2) fun x => x 3 ^ parity t * poly (orbital t) (x 2) 0 0 (x 3) ^ 2
    refine ⟨v (fun _ _ => Numerics.flat) ?_ fun m h => (k (Z m h).1).1,
      v (fun x y z g => 2 * mixed (9 * x / 4 + 3 * y + z) (3 * x / 4 - y - z) (x / 4 - y + z) g) (by apply IsP.smul; apply isP_mixed D <;> lin) fun m h => (k (Z m h).1).2.1,
      v Numerics.cost ?_ fun m h => (k (Z m h).1).2.2.1, v (fun x _ _ => bare x) (isP_bare D (.var _) (.var _)) fun m h => (k (Z m h).1).2.2.2⟩
    --> ⊢ IsP M fun v => Numerics.flat (v 2) (v 3)
    · exact ((isP_bare D (.var _) (.var _)).add ((IsP.sum fun t ht => ((o t).smul _).mono (by have := D.tail t ht; omega)).smul _)).add
        (((((IsP.const 1 1).add (.var 3)).mono (by have := D.H; unfold M; omega)).add ((((IsP.var 3).div _).pow M).mono (by omega))).smul _)
    --> ⊢ IsP M fun v => Numerics.cost (v 0) (v 1) (v 2) (v 3)
    · refine ((IsP.add (d := M) ?_ (.sum fun t ht => ((isP_radial (.var _) (.var _) (D.single t ht)).pow 2).mono (by unfold M; omega))).sub
        ((IsP.sum fun t ht => (isP_series (by lin) t).mul (o t) (by have := D.tail t ht; omega)).smul _)).sub (.const ..)
      --> ⊢ IsP M fun v => Numerics.diagonal (v 0 + 2 * v 1 + v 2) (v 0 - v 2) (v 0 - 2 * v 1 + v 2) (v 3)
      simp only [diagonal_eq]; lin <;> (with_reducible first | refine isP_sqs D ?_ ?_ ?_ ?_ ?_ ?_ ?_ _ | refine isP_cub D ?_ ?_ ?_ ?_ ?_ ?_ ?_ _ _) <;> lin
  --> ⊢ Hull M (slack / 2048 ^ M) fun v => resid4 (v 0) (v 1) (v 2) (v 3)
  · refine ((p.sub ((isP_mixed D (.var 0) (.var 1) (.var 2) (.var 3)).add (.sum fun t ht =>
      ((isP_occupied (.var 0) (.var 1) (.var 2) (.var 3) t).smul _).mono (by have := D.tail t ht; omega)))).hull
      (δ := slack / (lebesgue 4 M M * 2048 ^ M)) fun m h => (le_div_iff₀ (by positivity)).2 (Z m h).2).congr (fun _ => rfl) ?_
    --> ⊢ slack / 2048 ^ M = lebesgue 4 M M * (slack / (lebesgue 4 M M * 2048 ^ M))
    field_simp

section
variable {γ : ℝ} (D : Degrees) (F : Facts) (g0 : 0 ≤ γ)
include D F g0
def leg4 : Fin 4 → V → V → V → V := ![fun x _ _ => x, fun _ y _ => y, fun x _ q => x + q, fun _ y q => y - q]
omit D F g0 in
lemma leg4_eq (x y q) : leg4 0 x y q = x ∧ leg4 1 x y q = y ∧ leg4 2 x y q = x + q ∧ leg4 3 x y q = y - q := ⟨rfl, rfl, rfl, rfl⟩
lemma ball_resid (ch) (h : ch < 6) (i j k l m n : Fin 4) (r s t : Bool) : Ball (γ + (γ / 2048) ^ M) slack fun x y q => g4 x y q *
    at7 (resid ch) (leg4 i x y q + sgn r • leg4 j x y q) (leg4 k x y q + sgn s • leg4 l x y q) (leg4 m x y q + sgn t • leg4 n x y q) γ := by
  let X (a b c d : Fin 4) (s t : Bool) : {X // Quad leg4 γ X} := ⟨_, .inr ⟨a, b, c, d, s, t, fun _ _ _ => rfl⟩⟩
  let Y := ![X i j i j r r, X i j m n r t, X k l k l s s, X k l m n s t, X i j k l r s, X m n m n t t, ⟨_, .inl fun _ _ _ => rfl⟩]
  refine (ball_hull (F := g4) (D := 1) leg4 g0 (fun i => (Y i).2) (hull7 D F ch h) fun k m t l s f => ?_).congr (fun _ _ _ => rfl) (by field_simp)
  --> k : Fin 4 → ℕ;  m : Fin 4 → V → ℝ;  t : ℝ;  l : ∀ (a : Fin 4), Leg (k a) (m a);  s : ∑ a, k a ≤ 2 * M
  --> f : Fac (γ + (γ / 2048) ^ M) t
  --> ⊢ Ball (γ + (γ / 2048) ^ M) 1 fun x y q => g4 x y q * t * ∏ a, m a (leg4 a x y q)
  simp only [Fin.prod_univ_four]
  --> ⊢ Ball (γ + (γ / 2048) ^ M) 1 fun x y q => g4 x y q * t * (m 0 (leg4 0 x y q) * m 1 (leg4 1 x y q) * m 2 (leg4 2 x y q) * m 3 (leg4 3 x y q))
  exact ball4 (l 0) (l 1) (l 2) (l 3) (by have := D.H; rw [Fin.sum_univ_four, M] at s; omega) f
lemma ball_resid4 : Ball (γ + (γ / 2048) ^ M) (2 * slack) fun _ y q => inS resid4 γ (y - q) y := by
  let ℓ : Fin 2 → V → V → V → V := ![fun _ y _ => y, fun _ y q => y - q]
  let X (s t : Bool) : {X // Quad ℓ γ X} := ⟨_, .inr ⟨1, 0, 1, 0, s, t, fun _ _ _ => rfl⟩⟩
  let Y := ![X false false, X false true, X true true, ⟨_, .inl fun _ _ _ => rfl⟩]
  refine (ball_hull (F := fun _ y q => ga q * ga y * ga (y - q)) (D := 2) ℓ g0 (fun i => (Y i).2) (small D F).2 fun k m t l s f => ?_).congr (fun x y q => ?_) (by field_simp)
  --> k : Fin 2 → ℕ;  m : Fin 2 → V → ℝ;  t : ℝ;  l : ∀ (a : Fin 2), Leg (k a) (m a);  s : ∑ a, k a ≤ 2 * M
  --> f : Fac (γ + (γ / 2048) ^ M) t
  --> ⊢ Ball (γ + (γ / 2048) ^ M) 2 fun x y q => ga q * ga y * ga (y - q) * t * ∏ a, m a (ℓ a x y q)
  · simp only [Fin.prod_univ_two]
    --> ⊢ Ball (γ + (γ / 2048) ^ M) 2 fun x y q => ga q * ga y * ga (y - q) * t * (m 0 (ℓ 0 x y q) * m 1 (ℓ 1 x y q))
    exact ball2 (l 0) (l 1) (by have := D.H; rw [Fin.sum_univ_two, M] at s; omega) f
  --> x y q : V
  --> ⊢ inS resid4 γ (y - q) y = ga q * ga y * ga (y - q) * resid4 ((fun i => ↑(Y i) x y q) 0) ((fun i => ↑(Y i) x y q) 1) ((fun i => ↑(Y i) x y q) 2) ((fun i => ↑(Y i) x y q) 3)
  · change _ = _ * at4 resid4 (y - q + (1 : ℝ) • y) (y - q + (-1 : ℝ) • y) γ
    --> ⊢ inS resid4 γ (y - q) y = ga q * ga y * ga (y - q) * at4 resid4 (y - q + 1 • y) (y - q + -1 • y) γ
    simp only [inS, neg_smul, one_smul, ← sub_eq_add_neg, sub_sub_cancel_left, ga_neg]; /-> ⊢ ga q * ga (y - q) * ga y * at4 resid4 (y - q + y) (-q) γ = ga q * ga y * ga (y - q) * at4 resid4 (y - q + y) (-q) γ -/ ring

lemma each_scale : Pos (fun b x y q => finK (fun ch => Phi (3 * b.toNat + ch)) M γ x y q +
      sgn b * (inS (p4 (Q 4) M) γ x (x + q) + inS (p4 (Q 4) M) γ (y - q) y + ga q ^ 2 * p4 (Q 3) M ⟪q, q⟫ 0 0 γ))
    fun p => nu * (avg (Q 0) M one 0 γ + Real.exp (-(3 / 8 * ⟪p, p⟫)) * avg (Q 1) M one ⟪p, p⟫ γ + ga p ^ 2 * avg (Q 2) M one ⟪p, p⟫ γ) := by
  have hH := D.H.2
  --> hH : H ≤ 7
  have S := (small D F).1
  --> S : ∀ (x y z g : ℝ), p4 (Q 0) M x y z g = Numerics.flat z g ∧ p4 (Q 1) M x y z g = 2 * mixed (9 * x / 4 + 3 * y + z) (3 * x / 4 - y - z) (x / 4 - y + z) g ∧ p4 (Q 2) M x y z g = Numerics.cost x y z g ∧ p4 (Q 3) M x y z g = bare x g
  have r (c : Bool) := (((ball_resid D F g0 (3 * c.toNat + 0) (by cases c <;> simp) 0 1 2 3 0 1 true true false).add
    (ball_resid D F g0 (3 * c.toNat + 1) (by cases c <;> simp) 0 2 3 1 0 2 false false true)).add
    (ball_resid D F g0 (3 * c.toNat + 2) (by cases c <;> simp) 0 3 2 1 0 3 false false true)) (fun b => if b = c then 1 else 0) fun b => by split_ifs <;> simp
  have r4 := ball_resid4 D F g0 sgn fun b => by cases b <;> simp [sgn]
  --> r4 : Pos (fun b x y q => sgn b * (fun x y q => inS resid4 γ (y - q) y) x y q + 2 * slack * g4 x y q) fun p => 2 * slack * (16 * nu * (1 - ga p ^ 2 + (γ + (γ / 2048) ^ M)))
  have R := (((r false).plus (r true)).plus (r4.plus r4.exch.herm)).int fun p =>
    (((ex_const (160 * slack * (1 + γ + (γ / 2048) ^ M))).shift p).add (ex_const (-160 * slack * ga p ^ 2))).congr (fun _ => rfl) (by ring)
  obtain ⟨τ, P, I⟩ := (((((((R.add (all_pair hH g0 0 false)).add (all_pair hH g0 1 true)).add (all_density hH g0)).add (all_charge hH g0)).add
    (all_spin hH g0)).add (all_transfer hH g0)).add (all_cubic (γ := γ) hH (same_legs D F))).add (all_tails g0)
  --> τ : V → ℝ
  refine P.congr (fun b x y q => ?_) fun p => HasInt.unique ?_ (I p)
  --> b : Bool;  x y q : V  ⊢ (long)
  · simp only [leg4_eq, show sgn true = -1 from rfl, show sgn false = 1 from rfl, neg_smul, one_smul, ← sub_eq_add_neg, neg_neg, add_sub_cancel_right,
      finK, inP, inD, inT, inS, at7, at4, resid, resid4, (S ..).2.2.2]
    cases b <;> simp only [Bool.not_true, Bool.not_false, Bool.toNat_true, Bool.toNat_false, Nat.reduceMul, Nat.reduceAdd, total, if_true, if_false, reduceCtorEq, cond,
      sgn, g4, sub_add_cancel, add_sub_cancel_right] <;> ring
  --> p : V  ⊢ (long)
  · refine ((((ex_avg (Q 0) M 0 γ).shift p).add ((HasInt.comp (ex_avg (Q 1) M p γ) (measurePreserving_sub_right volume ((1 / 2 : ℝ) • p)) fun _ => rfl).mul
      (Real.exp (-(3 / 8 * ⟪p, p⟫))))).add (HasInt.mul (ex_avg (Q 2) M p γ) (ga p ^ 2))).congr (fun y => ?_) (by rw [inner_zero_left]; /-> ⊢ … = nu * avg (Q 0) M one 0 γ + Real.exp (-(3 / 8 * ⟪p, p⟫)) * (nu * avg (Q 1) M one ⟪p, p⟫ γ) + ga p ^ 2 * (nu * avg (Q 2) M one ⟪p, p⟫ γ) -/ ring)
    --> y : V  ⊢ (long)
    have a : 2 * inS mixed γ p y = Real.exp (-(3 / 8 * ⟪p, p⟫)) * ga (y - (1 / 2 : ℝ) • p) ^ 2 *
        p4 (Q 1) M ⟪p, p⟫ ⟪y - (1 / 2 : ℝ) • p, p⟫ ⟪y - (1 / 2 : ℝ) • p, y - (1 / 2 : ℝ) • p⟫ γ := by
      simp only [(S ..).2.1, inS, at4, ga, sq, ← Real.exp_add]; dots [real_inner_comm p y]; ring_nf
    have b (G) : inO G γ p y = ga p ^ 2 * ga y ^ 2 * G (⟪p, p⟫ + 2 * ⟪y, p⟫ + ⟪y, y⟫) (⟪p, p⟫ - ⟪y, y⟫) (⟪p, p⟫ + 2 * ⟪y, p⟫ + ⟪y, y⟫) (⟪p, p⟫ - ⟪y, y⟫)
        (⟪p, p⟫ + 2 * ⟪y, p⟫ + ⟪y, y⟫) (⟪p, p⟫ - 2 * ⟪y, p⟫ + ⟪y, y⟫) γ := by
      unfold inO at7; dots [real_inner_comm p y]; ring_nf
    simp only [a, b, (S ..).1, (S ..).2.2.1, Numerics.flat, Numerics.cost, diagonal_eq, show Numerics.fac = fac from rfl]; ring
end

lemma le_upper (p) (s : ℝ) {lo hi x : ℝ} (a : lo ≤ x) (b : x ≤ hi) : s * plain p x ≤ upper p s lo hi := by
  have : s * plain p x = ∑ k ∈ range (M + 1), (x - lo) ^ k * (s * ∑ j ∈ range (M + 1), lo ^ (j - k) * Numerics.binomial p k j) := by
    simp only [plain, mul_sum, Numerics.binomial]; rw [sum_comm]; refine sum_congr rfl fun j h => ?_
    --> j : ℕ;  h : j ∈ range (M + 1)
    --> ⊢ s * (x ^ j * coef (spot p + j)) = ∑ x_1 ∈ range (M + 1), (x - lo) ^ x_1 * (s * (lo ^ (j - x_1) * (↑(j.choose x_1) * coef (spot p + j))))
    rw [← sum_subset (range_mono (mem_range.1 h)) fun k _ h => by simp at h; /-> k : ℕ;  x✝ : k ∈ range (M + 1);  h : j < k  ⊢ (x - lo) ^ k * (s * (lo ^ (j - k) * (↑(j.choose k) * coef (spot p + j)))) = 0 -/ simp [Nat.choose_eq_zero_of_lt h]]
    --> ⊢ s * (x ^ j * coef (spot p + j)) = ∑ x_1 ∈ range j.succ, …
    conv_lhs => rw [← sub_add_cancel x lo, add_pow, sum_mul, mul_sum]
    --> ⊢ ∑ i ∈ range (j + 1), s * ((x - lo) ^ i * lo ^ (j - i) * ↑(j.choose i) * coef (spot p + j)) = …
    exact sum_congr rfl fun _ _ => by ring
  rw [this, sum_range_succ']; refine add_le_add (sum_le_sum fun k _ => ?_) (by simp)
  --> k : ℕ;  x✝ : k ∈ range M
  --> ⊢ (x - lo) ^ (k + 1) * (s * ∑ j ∈ range (M + 1), lo ^ (j - (k + 1)) * Numerics.binomial p (k + 1) j) ≤ (hi - lo) ^ (k + 1) * max ((fun k => s * ∑ j ∈ range (M + 1), (fun j => lo ^ j) (j - k) * Numerics.binomial p k j) (k + 1)) 0
  have := sub_nonneg.2 a
  --> this : 0 ≤ x - lo
  exact (mul_le_mul_of_nonneg_left (le_max_left _ 0) (by positivity)).trans (mul_le_mul_of_nonneg_right (by gcongr) (le_max_right ..))
lemma le_piece (w : 0 < width) (p) {k lo hi x : ℝ} (hk : 0 < k) (z : 0 ≤ lo) (a : lo ≤ x) (b : x ≤ hi) :
    √(k * x + width) * plain p (x / (k * x + width)) ≤ Numerics.piece p k lo hi := by
  have := z.trans a; have := this.trans b
  --> this✝ : 0 ≤ x;  this : 0 ≤ hi
  have := le_upper p 1 (lo := lo / (k * lo + width)) (hi := hi / (k * hi + width)) (x := x / (k * x + width))
    (by rw [div_le_div_iff₀ (by positivity) (by positivity)]; nlinarith) (by rw [div_le_div_iff₀ (by positivity) (by positivity)]; /-> ⊢ x * (k * hi + width) ≤ hi * (k * x + width) -/ nlinarith)
  --> this : 1 * plain p (x / (k * x + width)) ≤ upper p 1 (lo / (k * lo + width)) (hi / (k * hi + width))
  rw [one_mul] at this; refine (mul_le_mul_of_nonneg_left this (by positivity)).trans ?_
  --> this : plain p (x / (k * x + width)) ≤ upper p 1 (lo / (k * lo + width)) (hi / (k * hi + width))
  --> ⊢ √(k * x + width) * upper p 1 (lo / (k * lo + width)) (hi / (k * hi + width)) ≤ Numerics.piece p k lo hi
  simp only [Numerics.piece]; generalize upper .. = u
  --> u : ℝ  ⊢ √(k * x + width) * u ≤ max (√(k * lo + width) * u) (√(k * hi + width) * u)
  obtain h | h := le_total 0 u
  --> h : 0 ≤ u
  · exact le_max_of_le_right (by gcongr)
  --> h : u ≤ 0
  · exact le_max_of_le_left (mul_le_mul_of_nonpos_right (by gcongr) h)
lemma le_beyond (w : 0 < width) (p) {k lo x : ℝ} (hk : 0 < k) (z : 0 < lo) (a : lo ≤ x) :
    √(k * x + width) * plain p (x / (k * x + width)) ≤ x / lo * Numerics.beyond p k lo := by
  have := z.trans_le a
  --> this : 0 < x
  have := le_upper p 1 (lo := lo / (k * lo + width)) (hi := 1 / k) (x := x / (k * x + width))
    (by rw [div_le_div_iff₀ (by positivity) (by positivity)]; nlinarith) (by rw [div_le_div_iff₀ (by positivity) (by positivity)]; /-> ⊢ x * k ≤ 1 * (k * x + width) -/ nlinarith)
  --> this : 1 * plain p (x / (k * x + width)) ≤ upper p 1 (lo / (k * lo + width)) (1 / k)
  rw [one_mul] at this; refine (mul_le_mul_of_nonneg_left (this.trans (le_max_left _ 0)) (by positivity)).trans ?_
  --> this : plain p (x / (k * x + width)) ≤ upper p 1 (lo / (k * lo + width)) (1 / k)
  --> ⊢ √(k * x + width) * max (upper p 1 (lo / (k * lo + width)) (1 / k)) 0 ≤ x / lo * Numerics.beyond p k lo
  rw [Numerics.beyond, ← mul_assoc]; refine mul_le_mul_of_nonneg_right ?_ (le_max_right ..)
  --> ⊢ √(k * x + width) ≤ x / lo * √(k * lo + width)
  obtain ⟨r, h, rfl⟩ : ∃ r, 1 ≤ r ∧ x = r * lo := ⟨x / lo, (one_le_div z).2 a, by field_simp⟩
  --> ⊢ √(k * (r * lo) + width) ≤ r * lo / lo * √(k * lo + width)
  rw [mul_div_cancel_right₀ _ z.ne', Real.sqrt_le_left (by positivity), mul_pow, Real.sq_sqrt (by positivity)]
  --> ⊢ k * (r * lo) + width ≤ r ^ 2 * (k * lo + width)
  nlinarith [mul_nonneg (mul_pos hk z).le (show 0 ≤ r ^ 2 - r by nlinarith), mul_nonneg w.le (show 0 ≤ r ^ 2 - 1 by nlinarith)]

lemma between (f : ℕ → ℝ) {x : ℝ} (n : ℕ) (a : f 0 ≤ x) (b : x ≤ f (n + 1)) : ∃ i < n + 1, f i ≤ x ∧ x ≤ f (i + 1) := by
  induction n with
  | zero => exact ⟨0, by omega, a, b⟩
  | succ n h =>
    obtain k | k := le_total x (f (n + 1))
    · obtain ⟨i, _, l⟩ := h k; exact ⟨i, by omega, l⟩
    · exact ⟨n + 1, by omega, k, b⟩

theorem certified (F : Facts) (hm : 0 < Numerics.heavy) (hb : 0 ≤ Numerics.bound) : Bound Numerics.heavy Numerics.bound := by
  obtain ⟨d1, d2, d3, d4, d5, d6, -, -, -, -, semi, ⟨s0, w0⟩, uv, line, rest, near, ⟨n0, far⟩, -⟩ := id F
  --> d1 : 1 ≤ H ∧ H ≤ 7
  --> d2 : ∀ f < 6, ∀ L < M + 1, ∀ r < rank f L, ∀ i < L + 1, degree (vec f L r i) ≤ (M - L) / 2
  --> d3 : ∀ L < M + 1, ∀ r < rank 3 L, degree (window L r) ≤ (M - L) / 2
  --> d4 : ∀ t < cubics, ∀ v < 6, ∀ L < H + 1, ∀ n < H + 1 - L, ∀ i < L + 1, degree (tri t v L n i) ≤ H - L - n
  --> d5 : ∀ t < cubics, degree (Numerics.single t) ≤ H
  --> d6 : ∀ t < tails, order t + parity t + 2 * degree (orbital t) ≤ M
  --> semi : ∀ i < M + 1, ∀ j < M + 1 - i, ∀ k < M + 1 - i - j, Numerics.semi 4 (↑i) (↑j) (↑k) (1 - (↑i + 3 * ↑k) / 8) + Numerics.semi 4 (↑i) (-↑j) (↑k) (1 - (↑i + 3 * ↑k) / 8) = 0
  --> s0 : 0 < strength;  w0 : 0 < width
  --> uv : Numerics.average 0 0 0 0 + Numerics.average 1 0 0 0 + Numerics.average 2 0 0 0 = 0
  --> line : ∀ f < M + 2, strength - (1 - ↑f) * Numerics.semi 3 (2 * (1 - ↑f)) 0 0 ↑f = ↑f * plain 5 ↑f ∧ Numerics.average 1 1 (↑f) (1 - 3 / 8 * ↑f) = plain 6 ↑f ∧ Numerics.average 2 1 (↑f) (1 - 1 / 2 * ↑f) = plain 7 ↑f
  --> rest : ∀ i < 16384, upper 5 (-1) (↑i / 16384) (↑(i + 1) / 16384) ≤ 0
  --> near : ∀ i < Numerics.steps, √2 * (Numerics.constant + Numerics.piece 6 (3 / 8) (Numerics.node i) (Numerics.node (i + 1)) + Numerics.piece 7 (1 / 2) (Numerics.node i) (Numerics.node (i + 1))) ≤ 4 * strength * (Numerics.node i / (2 * Numerics.heavy) + Numerics.bound)
  --> n0 : 0 < Numerics.node Numerics.steps
  --> far : √2 * (|Numerics.constant| + Numerics.beyond 6 (3 / 8) (Numerics.node Numerics.steps) + Numerics.beyond 7 (1 / 2) (Numerics.node Numerics.steps)) ≤ 4 * strength * (Numerics.node Numerics.steps / (2 * Numerics.heavy))
  have D : Degrees := ⟨d1, d2, d3, d4, d5, d6⟩
  have v {d} (f g : ℝ → ℝ) (a : IsP d fun v : Fin 1 → ℝ => f (v 0)) (b : IsP d fun v : Fin 1 → ℝ => g (v 0)) (e : d ≤ M + 1)
      (z : ∀ i < M + 2, f i = g i) (x) : f x = g x :=
    sub_eq_zero.1 ((a.sub b).vanish (fun m h => sub_eq_zero.2 (z _ (by simp at h; omega))) fun _ => x)
  have pl (p) : IsP M fun v : Fin 1 → ℝ => plain p (v 0) := (IsP.var 0).horner fun _ _ => .const ..
  have av (p q) (k : ℝ) (hk : 0 < k) (z : ∀ i < M + 2, avg (Q p) M gam i (1 - k * i) = plain q i) (x : ℝ) (h : 0 ≤ x) :
      oneB (Q p) M k width x = √(k * x + width) * plain q (x / (k * x + width)) := by
    have g : IsP 1 fun v : Fin 1 → ℝ => 1 - k * v 0 := by lin
    rw [← v (fun y => avg (Q p) M gam y (1 - k * y)) _ ((IsP.var 0).horner fun i _ => .sum fun j _ => ((IsP.var 0).pow (j / 2)).mul (k := M - i - j)
      (.sum fun _ _ => (g.horner fun _ _ => .const ..).smul _)) (pl q) (by omega) z, oneB]
    --> ⊢ √(k * x + width) * avg (Q p) M gam (x / (k * x + width)) (width / (k * x + width)) = √(k * x + width) * avg (Q p) M gam (x / (k * x + width)) (1 - k * (x / (k * x + width)))
    congr 2; field_simp; /-> ⊢ width = k * x + width - k * x -/ ring
  refine bound_of (a := fun j => coef (spot 5 + j)) w0 s0 (fun _ => each_scale D F) (fun b => four_zero F _ b.toNat_lt) (fun x y z => ?_) uv ?_ (fun f a b => ?_) fun x h => ?_
  --> x y z : ℝ
  --> ⊢ q4 (Q 4) M fac x y z (1 - (x + 3 * z) / 8) + q4 (Q 4) M fac x (-y) z (1 - (x + 3 * z) / 8) = 0
  · refine IsP.vanish (d := M) (f := fun v => q4 (Q 4) M fac (v 0) (v 1) (v 2) (1 - (v 0 + 3 * v 2) / 8) + q4 (Q 4) M fac (v 0) (-v 1) (v 2) (1 - (v 0 + 3 * v 2) / 8))
      (by apply IsP.add <;> apply IsP.p4 <;> lin) (fun m h => ?_) ![x, y, z]
    --> m : Fin (Nat.succ 0).succ.succ → ℕ;  h : ∑ i, m i ≤ M
    --> ⊢ q4 (Q 4) M fac (pt m 0) (pt m 1) (pt m 2) (1 - (pt m 0 + 3 * pt m 2) / 8) + q4 (Q 4) M fac (pt m 0) (-pt m 1) (pt m 2) (1 - (pt m 0 + 3 * pt m 2) / 8) = 0
    rw [Fin.sum_univ_three] at h
    --> h : m 0 + m 1 + m 2 ≤ M
    exact semi (m 0) (by omega) (m 1) (by omega) (m 2) (by omega)
  --> ⊢ ∀ (f : ℝ), strength - (1 - f) * q4 (Q 3) M fac (2 * (1 - f)) 0 0 f = f * ∑ j ∈ range (M + 1), f ^ j * coef (spot 5 + j)
  · exact v (d := M + 1) _ _ ((IsP.const ..).sub (IsP.mul (d := 1) (k := M) (by lin) (by apply IsP.p4 <;> lin))) ((pl 5).step 0) le_rfl fun i h => (line i h).1
  --> f : ℝ;  a : 0 ≤ f;  b : f ≤ 1  ⊢ 0 ≤ ∑ j ∈ range (M + 1), f ^ j * coef (spot 5 + j)
  · obtain ⟨i, k, l, r⟩ := between (fun i => i / 16384) (x := f) 16383 (by simpa) (by norm_num; /-> ⊢ f ≤ 1 -/ exact b)
    --> i : ℕ;  k : i < 16383 + 1;  l : ↑i / 16384 ≤ f;  r : f ≤ ↑(i + 1) / 16384
    have := (le_upper 5 (-1) l r).trans (rest i k)
    --> this : -1 * plain 5 f ≤ 0
    change 0 ≤ plain 5 f; linarith
  --> x : ℝ;  h : 0 ≤ x
  --> ⊢ √2 * (oneB (Q 0) M 1 width 0 + 2 * √width * ∑ j ∈ range (M + 1), coef (spot 5 + j) * (odds j / (2 ^ j * fac j)) + oneB (Q 1) M (3 / 8) width x + oneB (Q 2) M (1 / 2) width x) ≤ 4 * strength * (x / (2 * Numerics.heavy) + Numerics.bound)
  have c : oneB (Q 0) M 1 width 0 + 2 * √width * ∑ j ∈ range (M + 1), coef (spot 5 + j) * (odds j / (2 ^ j * fac j)) = Numerics.constant := by
    change _ = √width * (avg (Q 0) M gam 0 1 + 2 * ∑ j ∈ range (M + 1), coef (spot 5 + j) * (odds j / (2 ^ j * fac j)))
    --> ⊢ … = √width * (avg (Q 0) M gam 0 1 + 2 * ∑ j ∈ range (M + 1), coef (spot 5 + j) * (odds j / (2 ^ j * fac j)))
    simp only [oneB, mul_zero, zero_add, zero_div, div_self w0.ne']; /-> ⊢ √width * avg (Q 0) M gam 0 1 + … = … -/ ring
  rw [c, av 1 6 _ (by norm_num) (fun i h => (line i h).2.1) x h, av 2 7 _ (by norm_num) (fun i h => (line i h).2.2) x h]
  --> ⊢ √2 * (Numerics.constant + √(3 / 8 * x + width) * plain 6 (x / (3 / 8 * x + width)) + √(1 / 2 * x + width) * plain 7 (x / (1 / 2 * x + width))) ≤ …
  obtain a | a := le_total x (Numerics.node Numerics.steps)
  --> a : x ≤ Numerics.node Numerics.steps
  · obtain ⟨n, e⟩ := Nat.exists_eq_add_one_of_ne_zero (n := Numerics.steps) fun e => by rw [e] at n0; /-> n0 : 0 < Numerics.node 0;  e : Numerics.steps = 0  ⊢ False -/ simp [Numerics.node] at n0
    --> n : ℕ;  e : Numerics.steps = n + 1
    obtain ⟨i, k, l, r⟩ := between Numerics.node (x := x) n (by simpa [Numerics.node]) (e ▸ a)
    --> i : ℕ;  k : i < n + 1;  l : Numerics.node i ≤ x;  r : x ≤ Numerics.node (i + 1)
    rw [← e] at k
    --> k : i < Numerics.steps
    have z : 0 ≤ Numerics.node i := by unfold Numerics.node; /-> ⊢ 0 ≤ 16 * width * (↑i / ↑(Numerics.steps + 1 - i)) ^ 2 -/ positivity
    refine le_trans ?_ ((near i k).trans (by gcongr))
    --> ⊢ … ≤ √2 * (Numerics.constant + Numerics.piece 6 (3 / 8) (Numerics.node i) (Numerics.node (i + 1)) + Numerics.piece 7 (1 / 2) (Numerics.node i) (Numerics.node (i + 1)))
    gcongr √2 * (_ + ?_ + ?_) <;> exact le_piece w0 _ (by norm_num) z l r
  --> a : Numerics.node Numerics.steps ≤ x
  · calc _ ≤ √2 * (x / Numerics.node Numerics.steps * |Numerics.constant| + _ + _) := mul_le_mul_of_nonneg_left (add_le_add (add_le_add
            ((le_abs_self _).trans (le_mul_of_one_le_left (abs_nonneg _) ((one_le_div n0).2 a))) (le_beyond w0 6 (by norm_num) n0 a))
            (le_beyond w0 7 (by norm_num) n0 a)) (by positivity)
      _ ≤ x / Numerics.node Numerics.steps * (4 * strength * (Numerics.node Numerics.steps / (2 * Numerics.heavy))) :=
        le_trans (le_of_eq (by ring)) (mul_le_mul_of_nonneg_left far (by positivity))
      _ = 4 * strength * (x / (2 * Numerics.heavy) + 0) := by rw [add_zero]; /-> ⊢ … = 4 * strength * (x / (2 * Numerics.heavy)) -/ field_simp
      _ ≤ _ := by gcongr

end EP
end

/-! ## The upper bound, from a molecule of four particles -/
noncomputable section
namespace EP
open MeasureTheory Finset Filter Topology Real
open scoped RealInnerProductSpace Matrix

abbrev Four := Fin 4 → V
def kinds (i : Fin 4) : Kind := ⟨i.val < 2, i.val % 2 = 0⟩
def dir (i : Fin 4) (k : Fin 3) : Four := Pi.single i (EuclideanSpace.single k 1)
def density (ψ : Four → ℝ) (x : Four) : ℝ := ∑ i, ∑ k, fderiv ℝ ψ x (dir i k) ^ 2 / (2 * mass (kinds i))

lemma claim_compact {b : ℝ} (h : Claim b) {ψ : Four → ℝ} (sm : ContDiff ℝ (⊤ : ℕ∞) ψ) (cs : HasCompactSupport ψ) (p : 0 < ∫ x, ψ x ^ 2) :
    4 * b * ∫ x, ψ x ^ 2 ≤ (∫ x, density ψ x) + ∫ x, coulomb kinds x * ψ x ^ 2 := by
  obtain ⟨c, e⟩ : ∃ c : ℝ, c ^ 2 = (∫ x, ψ x ^ 2)⁻¹ := ⟨_, sq_sqrt (by positivity)⟩
  have inj : ∀ i j, kinds i = kinds j → i = j := by decide
  have := h 4 kinds (fun x => c * ψ x) ⟨contDiff_const.mul sm, cs.mono (by simp), fun i j a b => (a (inj i j b)).elim, by
    --> ⊢ ∫ (x : Fin 4 → Space), (fun x => c * ψ x) x ^ 2 = 1
    simp only [mul_pow, integral_const_mul, e, inv_mul_cancel₀ p.ne']⟩
  --> this : ↑4 * b ≤ (kinetic kinds fun x => c * ψ x) + ∫ (x : Fin 4 → Space), coulomb kinds x * (c * ψ x) ^ 2
  simp only [kinetic, fderiv_const_mul (sm.differentiable (by simp) _), ContinuousLinearMap.smul_apply, smul_eq_mul, mul_pow, mul_div_assoc, ← mul_sum,
    mul_left_comm _ (c ^ 2), integral_const_mul] at this
  --> this : ↑4 * b ≤ (c ^ 2 * ∫ (a : Fin 4 → Space), ∑ i, ∑ i_1, (fderiv ℝ ψ a) (Pi.single i (EuclideanSpace.single i_1 1)) ^ 2 / (2 * mass (kinds i))) + c ^ 2 * ∫ (a : Fin 4 → Space), coulomb kinds a * ψ a ^ 2
  rw [← mul_add, e, le_inv_mul_iff₀' p] at this
  --> this : ↑4 * b * ∫ (x : Four), ψ x ^ 2 ≤ (∫ (a : Fin 4 → Space), …) + …
  exact_mod_cast this

lemma claim_smooth {b : ℝ} (h : Claim b) {ψ : Four → ℝ} (sm : ContDiff ℝ (⊤ : ℕ∞) ψ) (n : Integrable fun x => ψ x ^ 2)
    (t : ∀ i k, Integrable fun x => fderiv ℝ ψ x (dir i k) ^ 2) (v : Integrable fun x => coulomb kinds x * ψ x ^ 2) (p : 0 < ∫ x, ψ x ^ 2) :
    4 * b * ∫ x, ψ x ^ 2 ≤ (∫ x, density ψ x) + ∫ x, coulomb kinds x * ψ x ^ 2 := by
  obtain ⟨χ, s, c, z, l⟩ : ∃ χ : Four → ℝ, ContDiff ℝ (⊤ : ℕ∞) χ ∧ HasCompactSupport χ ∧ χ 0 = 1 ∧ ∀ x, χ x ^ 2 ≤ 1 := by
    let f : ContDiffBump (0 : Four) := default
    exact ⟨f, f.contDiff, f.hasCompactSupport, f.one_of_mem_closedBall (by simpa using f.rIn_pos.le), fun x => pow_le_one₀ f.nonneg f.le_one⟩
  have c1 := s.continuous; have c2 := s.continuous_fderiv (by simp); have c3 := sm.continuous; have c4 := sm.continuous_fderiv (by simp)
  --> c1 : Continuous χ;  c2 : Continuous (fderiv ℝ χ);  c3 : Continuous ψ;  c4 : Continuous (fderiv ℝ ψ)
  have A {f : Four → ℝ} (i : Integrable f) : Tendsto (fun ε : ℝ => ∫ x, χ (ε • x) ^ 2 * f x) (𝓝[>] 0) (𝓝 (∫ x, f x)) :=
    tendsto_integral_filter_of_dominated_convergence _ (.of_forall fun ε => (Continuous.aestronglyMeasurable (by fun_prop)).mul i.1)
      (.of_forall fun ε => ae_of_all _ fun x => abs_mul_le' ((abs_sq _).trans_le (l _)) le_rfl) (i.abs.const_mul 1)
      (ae_of_all _ fun x => tendsto_nhdsWithin_of_tendsto_nhds (Continuous.tendsto' (by fun_prop) _ _ (by simp [z])))
  have d (ε : ℝ) (x m) : fderiv ℝ (fun x => χ (ε • x) * ψ x) x m = χ (ε • x) * fderiv ℝ ψ x m + ε * fderiv ℝ χ (ε • x) m * ψ x := by
    have : HasFDerivAt (fun x => χ (ε • x) * ψ x) _ x :=
      ((s.differentiable (by simp) _).hasFDerivAt.comp x ((hasFDerivAt_id x).const_smul ε)).mul (sm.differentiable (by simp) x).hasFDerivAt
    --> this : HasFDerivAt (fun x => χ (ε • x) * ψ x) ((χ ∘ (ε • id)) x • fderiv ℝ ψ x + ψ x • fderiv ℝ χ ((ε • id) x) ∘SL (ε • ContinuousLinearMap.id ℝ Four)) x
    rw [this.fderiv]; simp; /-> ⊢ ψ x * (ε * (fderiv ℝ χ (ε • x)) m) = ε * (fderiv ℝ χ (ε • x)) m * ψ x -/ ring
  have this (m) : ∃ C, ∀ x, ‖fderiv ℝ χ x m‖ ≤ C := (c.fderiv_apply ℝ m).exists_bound_of_continuous (by fun_prop)
  choose C hC using this
  --> C : Four → ℝ;  hC : ∀ (m x : Four), ‖(fderiv ℝ χ x) m‖ ≤ C m
  have B : Tendsto (fun ε : ℝ => ∫ x, density (fun x => χ (ε • x) * ψ x) x) (𝓝[>] 0) (𝓝 (∫ x, density ψ x)) := by
    simp only [density, d]
    --> ⊢ Tendsto (fun ε => ∫ (x : Four), ∑ x_1, ∑ x_2, (χ (ε • x) * (fderiv ℝ ψ x) (dir x_1 x_2) + ε * (fderiv ℝ χ (ε • x)) (dir x_1 x_2) * ψ x) ^ 2 / (2 * mass (kinds x_1))) (𝓝[>] 0) (𝓝 (∫ (x : Four), ∑ i, ∑ k, (fderiv ℝ ψ x) (dir i k) ^ 2 / (2 * mass (kinds i))))
    refine tendsto_integral_filter_of_dominated_convergence
      (fun x => ∑ i, ∑ k, (2 * fderiv ℝ ψ x (dir i k) ^ 2 + 2 * C (dir i k) ^ 2 * ψ x ^ 2) / ‖2 * mass (kinds i)‖)
      (.of_forall fun ε => Continuous.aestronglyMeasurable (by fun_prop)) (eventually_of_mem (Ioo_mem_nhdsGT one_pos) fun ε e => ae_of_all _ fun x => ?_)
      (integrable_finset_sum _ fun i _ => integrable_finset_sum _ fun k _ => (((t i k).const_mul _).add (n.const_mul _)).div_const _)
      (ae_of_all _ fun x => tendsto_nhdsWithin_of_tendsto_nhds (Continuous.tendsto' (by fun_prop) _ _ (by simp [z])))
    --> ε : ℝ;  e : ε ∈ Set.Ioo 0 1;  x : Four
    --> ⊢ ‖…‖ ≤ ∑ i, ∑ k, (2 * (fderiv ℝ ψ x) (dir i k) ^ 2 + 2 * C (dir i k) ^ 2 * ψ x ^ 2) / ‖2 * mass (kinds i)‖
    refine norm_sum_le_of_le _ fun i _ => norm_sum_le_of_le _ fun k _ => ?_
    --> i : Fin 4;  x✝¹ : i ∈ univ;  k : Fin 3;  x✝ : k ∈ univ
    --> ⊢ ‖(χ (ε • x) * (fderiv ℝ ψ x) (dir i k) + ε * (fderiv ℝ χ (ε • x)) (dir i k) * ψ x) ^ 2 / (2 * mass (kinds i))‖ ≤ …
    rw [norm_div, norm_of_nonneg (sq_nonneg _)]; gcongr
    --> ⊢ … ≤ 2 * (fderiv ℝ ψ x) (dir i k) ^ 2 + 2 * C (dir i k) ^ 2 * ψ x ^ 2
    have key {a u w y C : ℝ} (h : a ^ 2 ≤ 1) (k : |w| ≤ 1 * C) : (a * u + w * y) ^ 2 ≤ 2 * u ^ 2 + 2 * C ^ 2 * y ^ 2 := by
      have := sq_le_sq' (abs_le.1 k).1 (abs_le.1 k).2
      --> this : w ^ 2 ≤ (1 * C) ^ 2
      nlinarith only [sq_nonneg (a * u - w * y), mul_le_mul_of_nonneg_right h (sq_nonneg u), mul_le_mul_of_nonneg_right this (sq_nonneg y)]
    exact key (l _) (abs_mul_le' ((abs_of_pos e.1).trans_le e.2.le) (hC _ _))
  refine le_of_tendsto_of_tendsto ((A n).const_mul _) (B.add (A v)) ?_
  --> ⊢ (fun x => 4 * b * ∫ (x_1 : Four), χ (x • x_1) ^ 2 * ψ x_1 ^ 2) ≤ᶠ[𝓝[>] 0] fun x => (∫ (x_1 : Four), density (fun x_2 => χ (x • x_2) * ψ x_2) x_1) + ∫ (x_1 : Four), χ (x • x_1) ^ 2 * (coulomb kinds x_1 * ψ x_1 ^ 2)
  filter_upwards [(A n).eventually_const_lt p, self_mem_nhdsWithin] with ε p (e : 0 < ε)
  --> ε : ℝ;  p : 0 < ∫ (x : Four), χ (ε • x) ^ 2 * ψ x ^ 2;  e : 0 < ε
  --> ⊢ 4 * b * ∫ (x : Four), χ (ε • x) ^ 2 * ψ x ^ 2 ≤ (∫ (x : Four), density (fun x => χ (ε • x) * ψ x) x) + ∫ (x : Four), χ (ε • x) ^ 2 * (coulomb kinds x * ψ x ^ 2)
  simpa only [mul_pow, mul_left_comm (coulomb _ _)] using claim_compact h (ψ := fun x => χ (ε • x) * ψ x) (by fun_prop)
    ((c.comp_smul e.ne').mono (by simp)) (by simpa only [mul_pow] using p)

abbrev Mat := Matrix (Fin 4) (Fin 4) ℝ
def gs (B : Mat) (x : Four) : ℝ := exp (-(∑ i, ∑ j, B i j * ⟪x i, x j⟫) / 2)
lemma gs_add (A B x) : gs (A + B) x = gs A x * gs B x := by simp only [gs, ← exp_add, Matrix.add_apply, add_mul, sum_add_distrib]; /-> ⊢ rexp (-(∑ x_1, ∑ x_2, A x_1 x_2 * ⟪x x_1, x x_2⟫ + ∑ x_1, ∑ x_2, B x_1 x_2 * ⟪x x_1, x x_2⟫) / 2) = rexp ((-∑ x_1, ∑ x_2, A x_1 x_2 * ⟪x x_1, x x_2⟫) / 2 + (-∑ x_1, ∑ x_2, B x_1 x_2 * ⟪x x_1, x x_2⟫) / 2) -/ ring_nf
def act (L : Mat) : Four →ₗ[ℝ] Four := LinearMap.pi fun i => ∑ j, L i j • LinearMap.proj j
lemma act_apply (L x i) : act L x i = ∑ j, L i j • x j := by simp [act]
lemma act_det (L) : (act L).det = L.det ^ 3 := by
  let b := (Pi.basis fun _ : Fin 4 => (EuclideanSpace.basisFun (Fin 3) ℝ).toBasis).reindex (Equiv.sigmaEquivProd _ _)
  have : LinearMap.toMatrix b b (act L) = Matrix.blockDiagonal fun _ => L := by
    ext ⟨i, k⟩ ⟨j, l⟩; /-> i : Fin 4;  k : Fin 3;  j : Fin 4;  l : Fin 3  ⊢ (LinearMap.toMatrix b b) (act L) (i, k) (j, l) = Matrix.blockDiagonal (fun x => L) (i, k) (j, l) -/ simp [b, LinearMap.toMatrix_apply, act_apply, Matrix.blockDiagonal_apply, Pi.single_apply]
  --> this : (LinearMap.toMatrix b b) (act L) = Matrix.blockDiagonal fun x => L
  rw [← LinearMap.det_toMatrix b, this]; /-> ⊢ (Matrix.blockDiagonal fun x => L).det = Matrix.det L ^ 3 -/ simp
def overlap (B : Mat) : ℝ := nu ^ 4 / √B.det ^ 3
open scoped MatrixOrder in
lemma standard {B : Mat} (h : B.PosDef) : ∃ T : Mat, T * Tᵀ = B⁻¹ ∧ ∀ (f : Four → ℝ) v,
    HasInt volume (fun y => f (act T y) * ∏ i, ga (y i) ^ 2) (nu ^ 4 * v) → HasInt volume (fun x => f x * gs B x) (overlap B * v) := by
  obtain ⟨L, e⟩ : ∃ L : Mat, B = Lᵀ * L := CStarAlgebra.nonneg_iff_eq_star_mul_self.1 h.posSemidef.nonneg
  have d : B.det = L.det ^ 2 := by simp [e, sq]
  have z : L.det ≠ 0 := fun k => h.det_pos.ne' (by simp [d, k])
  refine ⟨L⁻¹, by rw [e, Matrix.mul_inv_rev, Matrix.transpose_nonsing_inv], fun f v k => ?_⟩
  --> f : Four → ℝ;  v : ℝ;  k : HasInt volume (fun y => f ((act L⁻¹) y) * ∏ i, ga (y i) ^ 2) (nu ^ 4 * v)
  have m := Measure.map_linearMap_addHaar_eq_smul_addHaar volume (f := act L) (by simp [act_det, z])
  --> m : Measure.map (⇑(act L)) volume = ENNReal.ofReal |(LinearMap.det (act L))⁻¹| • volume
  refine HasInt.comp (T := act L) ⟨k.1.smul_measure ENNReal.ofReal_ne_top, ?_⟩ ⟨(act L).continuous_of_finiteDimensional.measurable, m⟩ fun x => ?_
  --> ⊢ ∫ (x : Four), f ((act L⁻¹) x) * ∏ i, ga (x i) ^ 2 ∂ENNReal.ofReal |(LinearMap.det (act L))⁻¹| • volume = overlap B * v
  · rw [integral_smul_measure, k.2, ENNReal.toReal_ofReal (abs_nonneg _), act_det, overlap, d, sqrt_sq_eq_abs, abs_inv, abs_pow, smul_eq_mul]; /-> ⊢ (|Matrix.det L| ^ 3)⁻¹ * (nu ^ 4 * v) = nu ^ 4 / |Matrix.det L| ^ 3 * v -/ ring
  --> x : Four  ⊢ f x * gs B x = f ((act L⁻¹) ((act L) x)) * ∏ i, ga ((act L) x i) ^ 2
  · have : act L⁻¹ (act L x) = x := by
      ext1 i; simp only [act_apply, smul_sum, smul_smul]; rw [sum_comm]
      --> i : Fin 4  ⊢ ∑ y, ∑ x_1, (L⁻¹ i x_1 * L x_1 y) • x y = x i
      simp only [← sum_smul, ← Matrix.mul_apply, Matrix.nonsing_inv_mul _ z.isUnit]; /-> ⊢ ∑ x_1, 1 i x_1 • x x_1 = x i -/ simp [Matrix.one_apply]
    rw [this]; congr 1
    --> ⊢ gs B x = ∏ i, ga ((act L) x i) ^ 2
    simp only [gs, ga, sq, Fin.prod_univ_four, ← exp_add, e, Matrix.mul_apply, Matrix.transpose_apply, act_apply, Fin.sum_univ_four]
    congr 1; dots []; ring
lemma ex_prod {f : Fin 4 → V → ℝ} {v : Fin 4 → ℝ} (h : ∀ i, Ex (f i) (v i)) :
    HasInt volume (fun y : Four => (∏ i, f i (y i)) * ∏ i, ga (y i) ^ 2) (nu ^ 4 * ∏ i, v i) := by
  simp only [← prod_mul_distrib]
  --> ⊢ HasInt volume (fun y => ∏ x, f x (y x) * ga (y x) ^ 2) (nu ^ 4 * ∏ i, v i)
  refine ⟨Integrable.fintype_prod (f := fun i w => f i w * ga w ^ 2) fun i => (h i).1, ?_⟩
  --> ⊢ ∫ (x : Four), (fun y => ∏ x, f x (y x) * ga (y x) ^ 2) x = nu ^ 4 * ∏ i, v i
  rw [integral_fintype_prod_volume_eq_prod fun i w => f i w * ga w ^ 2]; /-> ⊢ ∏ i, ∫ (x : V), f i x * ga x ^ 2 = nu ^ 4 * ∏ i, v i -/ simp [(h _).2, prod_mul_distrib]
variable {B : Mat}
lemma int_gs (h : B.PosDef) : HasInt volume (gs B) (overlap B) := by
  obtain ⟨T, -, k⟩ := standard h
  --> T : Mat
  --> k : ∀ (f : Four → ℝ) (v : ℝ), HasInt volume (fun y => f ((act T) y) * ∏ i, ga (y i) ^ 2) (nu ^ 4 * v) → HasInt volume (fun x => f x * gs B x) (overlap B * v)
  simpa using k (fun _ => 1) 1 (by simpa using ex_prod fun _ => ex_const 1)
lemma int_inner (h : B.PosDef) (i j) : HasInt volume (fun x : Four => ⟪x i, x j⟫ * gs B x) (overlap B * (3 * B⁻¹ i j)) := by
  obtain ⟨T, e, k⟩ := standard h
  --> T : Mat;  e : T * Tᵀ = B⁻¹
  --> k : ∀ (f : Four → ℝ) (v : ℝ), HasInt volume (fun y => f ((act T) y) * ∏ i, ga (y i) ^ 2) (nu ^ 4 * v) → HasInt volume (fun x => f x * gs B x) (overlap B * v)
  have m (a b : Fin 4) (k : Fin 3) : HasInt volume (fun y : Four => y a k * y b k * ∏ i, ga (y i) ^ 2) (if a = b then nu ^ 4 else 0) := by
    refine (ex_prod fun c => ex_mom (EuclideanSpace.single k 1) ((if c = a then 1 else 0) + if c = b then 1 else 0) 0).congr (fun y => ?_) ?_
    --> y : Four
    --> ⊢ … = (∏ i, ⟪y i, EuclideanSpace.single k 1⟫ ^ ((if i = a then 1 else 0) + if i = b then 1 else 0) * ⟪y i, y i⟫ ^ 0) * ∏ i, ga (y i) ^ 2
    · simp only [pow_add, prod_mul_distrib]; /-> ⊢ … = (((∏ x, ⟪y x, EuclideanSpace.single k 1⟫ ^ if x = a then 1 else 0) * ∏ x, ⟪y x, EuclideanSpace.single k 1⟫ ^ if x = b then 1 else 0) * ∏ x, ⟪y x, y x⟫ ^ 0) * ∏ i, ga (y i) ^ 2 -/ simp [EuclideanSpace.inner_single_right]
    --> ⊢ (if a = b then nu ^ 4 else 0) = nu ^ 4 * ∏ i, mom ((if i = a then 1 else 0) + if i = b then 1 else 0) 0 * ⟪EuclideanSpace.single k 1, EuclideanSpace.single k 1⟫ ^ (((if i = a then 1 else 0) + if i = b then 1 else 0) / 2)
    · split_ifs with e
      --> e : a = b
      --> ⊢ nu ^ 4 = nu ^ 4 * ∏ i, mom ((if i = a then 1 else 0) + if i = b then 1 else 0) 0 * ⟪EuclideanSpace.single k 1, EuclideanSpace.single k 1⟫ ^ (((if i = a then 1 else 0) + if i = b then 1 else 0) / 2)
      · rw [prod_eq_one, mul_one]; intro c _; /-> c : Fin 4;  a✝ : c ∈ univ  ⊢ mom ((if c = a then 1 else 0) + if c = b then 1 else 0) 0 * … ^ (((if c = a then 1 else 0) + if c = b then 1 else 0) / 2) = 1 -/ by_cases k : c = b <;> simp [e, k, mom, odds, rho]
      --> e : ¬a = b
      --> ⊢ 0 = nu ^ 4 * ∏ i, mom ((if i = a then 1 else 0) + if i = b then 1 else 0) 0 * ⟪EuclideanSpace.single k 1, EuclideanSpace.single k 1⟫ ^ (((if i = a then 1 else 0) + if i = b then 1 else 0) / 2)
      · rw [prod_eq_zero (mem_univ a), mul_zero]; /-> ⊢ mom ((if a = a then 1 else 0) + if a = b then 1 else 0) 0 * … ^ (((if a = a then 1 else 0) + if a = b then 1 else 0) / 2) = 0 -/ simp [e, mom]
  refine k (fun x => ⟪x i, x j⟫) _ ((HasInt.sum (s := univ) fun a _ => HasInt.sum (s := univ) fun b _ => (HasInt.sum (s := univ) fun k _ => m a b k).mul (T i a * T j b)).congr (fun y => ?_) ?_)
  --> y : Four
  --> ⊢ ⟪(act T) y i, (act T) y j⟫ * ∏ i, ga (y i) ^ 2 = ∑ i_1, ∑ i_2, T i i_1 * T j i_2 * ∑ i, (y i_1).ofLp i * (y i_2).ofLp i * ∏ i, ga (y i) ^ 2
  · simp only [← sum_mul, ← inner3]; simp only [act_apply, Fin.sum_univ_four]; dots []; ring
  --> ⊢ nu ^ 4 * (3 * B⁻¹ i j) = ∑ i_1, ∑ i_2, T i i_1 * T j i_2 * ∑ i, if i_1 = i_2 then nu ^ 4 else 0
  · simp [← e, Matrix.mul_apply, Fin.sum_univ_four]; /-> ⊢ nu ^ 4 * (3 * (T i 0 * T j 0 + T i 1 * T j 1 + T i 2 * T j 2 + T i 3 * T j 3)) = T i 0 * T j 0 * (3 * nu ^ 4) + T i 1 * T j 1 * (3 * nu ^ 4) + T i 2 * T j 2 * (3 * nu ^ 4) + T i 3 * T j 3 * (3 * nu ^ 4) -/ ring
lemma int_coulomb (h : B.PosDef) {i j} (e : i ≠ j) :
    HasInt volume (fun x : Four => gs B x / ‖x i - x j‖) (overlap B * (√(2 / π) / √(B⁻¹ i i + B⁻¹ j j - B⁻¹ i j - B⁻¹ j i))) := by
  let w : Fin 4 → ℝ := Pi.single i 1 - Pi.single j 1
  have q (f : Fin 4 → Fin 4 → ℝ) : ∑ a, w a * ∑ b, f a b * w b = f i i + f j j - f i j - f j i := by
    simp [w, Pi.single_apply, mul_sub, sub_mul]; /-> ⊢ f i i - f j i - (f i j - f j j) = f i i + f j j - f i j - f j i -/ ring
  have p : 0 < B⁻¹ i i + B⁻¹ j j - B⁻¹ i j - B⁻¹ j i :=
    (h.inv.dotProduct_mulVec_pos (x := w) fun z => by simpa [w, e] using congrFun z i).trans_eq (q fun a b => B⁻¹ a b)
  generalize hβ : B⁻¹ i i + B⁻¹ j j - B⁻¹ i j - B⁻¹ j i = β at p
  --> β : ℝ;  hβ : B⁻¹ i i + B⁻¹ j j - B⁻¹ i j - B⁻¹ j i = β;  p : 0 < β
  --> ⊢ HasInt volume (fun x => gs B x / ‖x i - x j‖) (overlap B * (√(2 / π) / √β))
  have A (s : ℝ) : HasInt volume (fun x : Four => gs B x * exp (-(‖x i - x j‖ ^ 2 / 2) * s ^ 2)) (overlap B * (√(1 + β * s ^ 2) ^ 3)⁻¹) := by
    refine (int_gs (h.add_posSemidef (Matrix.posSemidef_vecMulVec_self_star (s • w)))).congr (fun x => ?_) ?_
    --> x : Four
    --> ⊢ gs B x * rexp (-(‖x i - x j‖ ^ 2 / 2) * s ^ 2) = gs (B + Matrix.vecMulVec (s • w) (star (s • w))) x
    · rw [gs_add]; congr 1; unfold gs; congr 1
      --> ⊢ -(‖x i - x j‖ ^ 2 / 2) * s ^ 2 = (-∑ i, ∑ j, Matrix.vecMulVec (s • w) (star (s • w)) i j * ⟪x i, x j⟫) / 2
      have := q fun a b => ⟪x a, x b⟫
      --> this : ∑ a, w a * ∑ b, ⟪x a, x b⟫ * w b = ⟪x i, x i⟫ + ⟪x j, x j⟫ - ⟪x i, x j⟫ - ⟪x j, x i⟫
      simp only [← real_inner_self_eq_norm_sq, inner_sub_sub_self, Fin.sum_univ_four, star_trivial, Matrix.vecMulVec_apply, Pi.smul_apply, smul_eq_mul] at this ⊢
      --> this : w 0 * (⟪x 0, x 0⟫ * w 0 + ⟪x 0, x 1⟫ * w 1 + ⟪x 0, x 2⟫ * w 2 + ⟪x 0, x 3⟫ * w 3) + w 1 * (⟪x 1, x 0⟫ * w 0 + ⟪x 1, x 1⟫ * w 1 + ⟪x 1, x 2⟫ * w 2 + ⟪x 1, x 3⟫ * w 3) + w 2 * (⟪x 2, x 0⟫ * w 0 + ⟪x 2, x 1⟫ * w 1 + ⟪x 2, x 2⟫ * w 2 + ⟪x 2, x 3⟫ * w 3) + w 3 * (⟪x 3, x 0⟫ * w 0 + ⟪x 3, x 1⟫ * w 1 + ⟪x 3, x 2⟫ * w 2 + ⟪x 3, x 3⟫ * w 3) = …
      --> ⊢ (long)
      linear_combination s ^ 2 / 2 * this
    --> ⊢ overlap B * (√(1 + β * s ^ 2) ^ 3)⁻¹ = overlap (B + Matrix.vecMulVec (s • w) (star (s • w)))
    · have : (B + Matrix.vecMulVec (s • w) (star (s • w))).det = B.det * (1 + β * s ^ 2) := by
        rw [Matrix.vecMulVec_eq Unit, Matrix.det_add_replicateCol_mul_replicateRow h.det_pos.ne'.isUnit, Matrix.det_unique (n := Unit), ← hβ, ← q fun a b => B⁻¹ a b]
        --> ⊢ Matrix.det B * (1 + Matrix.replicateRow Unit (star (s • w)) * B⁻¹ * Matrix.replicateCol Unit (s • w)) default default = Matrix.det B * (1 + (∑ a, w a * ∑ b, B⁻¹ a b * w b) * s ^ 2)
        congr 1; simp [Matrix.mul_apply, Fin.sum_univ_four]; ring
      rw [overlap, overlap, this, sqrt_mul h.det_pos.le]; /-> ⊢ nu ^ 4 / √(Matrix.det B) ^ 3 * (√(1 + β * s ^ 2) ^ 3)⁻¹ = nu ^ 4 / (√(Matrix.det B) * √(1 + β * s ^ 2)) ^ 3 -/ ring
  have I : HasInt half (fun s => (√(1 + β * s ^ 2) ^ 3)⁻¹) (√β)⁻¹ := by
    have d (s : ℝ) (_ : s ∈ Set.Ici 0) : HasDerivAt (fun s => sin (arctan (√β * s)) / √β) (√(1 + β * s ^ 2) ^ 3)⁻¹ s :=
      (((hasDerivAt_id s).const_mul _).arctan.sin.div_const _).congr_deriv (by
        --> s : ℝ;  x✝ : s ∈ Set.Ici 0
        --> ⊢ cos (arctan (√β * id s)) * (1 / (1 + (√β * id s) ^ 2) * (√β * 1)) / √β = (√(1 + β * s ^ 2) ^ 3)⁻¹
        rw [cos_arctan, mul_pow, sq_sqrt p.le, pow_succ _ 2, sq_sqrt (by positivity), id]; /-> ⊢ 1 / √(1 + β * s ^ 2) * (1 / (1 + β * s ^ 2) * (√β * 1)) / √β = ((1 + β * s ^ 2) * √(1 + β * s ^ 2))⁻¹ -/ field_simp)
    have l := ((continuous_sin.tendsto _).comp ((tendsto_arctan_atTop.mono_right nhdsWithin_le_nhds).comp (tendsto_id.const_mul_atTop (sqrt_pos.2 p)))).div_const √β
    --> l : Tendsto (fun a => (sin ∘ arctan ∘ fun x => √β * id x) a / √β) atTop (𝓝 (sin (π / 2) / √β))
    exact ⟨integrableOn_Ioi_deriv_of_nonneg' d (by intros; positivity) l, by simpa using integral_Ioi_of_hasDerivAt_of_nonneg' d (by intros; positivity) l⟩
  have J : Integrable (fun z : ℝ × Four => gs B z.2 * exp (-(‖z.2 i - z.2 j‖ ^ 2 / 2) * z.1 ^ 2)) (half.prod volume) :=
    (integrable_prod_iff (Continuous.aestronglyMeasurable (by unfold gs; fun_prop))).2 ⟨ae_of_all _ fun s => (A s).1,
      (I.mul (overlap B)).1.congr (ae_of_all _ fun s => ((A s).congr (fun x => norm_of_nonneg (by unfold gs; positivity)) rfl).2.symm)⟩
  refine ((hasInt J).right.mul √(2 / π)).congr (fun x => ?_) ?_
  --> x : Four
  --> ⊢ gs B x / ‖x i - x j‖ = √(2 / π) * ∫ (x_1 : ℝ), gs B (x_1, x).2 * rexp (-(‖(x_1, x).2 i - (x_1, x).2 j‖ ^ 2 / 2) * (x_1, x).1 ^ 2) ∂half
  · simp only [integral_const_mul, integral_gaussian_Ioi]
    --> ⊢ gs B x / ‖x i - x j‖ = √(2 / π) * (gs B x * (√(π / (‖x i - x j‖ ^ 2 / 2)) / 2))
    rw [sqrt_div pi_pos.le, sqrt_div (sq_nonneg _), sqrt_sq (norm_nonneg _), sqrt_div zero_le_two, div_div_eq_mul_div]; field_simp; /-> ⊢ gs B x * 2 / ‖x i - x j‖ = gs B x * √2 ^ 2 / ‖x i - x j‖ -/ simp
  --> ⊢ overlap B * (√(2 / π) / √β) = √(2 / π) * ∫ (x : ℝ × Four), gs B x.2 * rexp (-(‖x.2 i - x.2 j‖ ^ 2 / 2) * x.1 ^ 2) ∂half.prod volume
  · rw [← (hasInt J).left.2]; simp only [(A _).2, integral_const_mul, I.2]; /-> ⊢ overlap B * (√(2 / π) / √β) = √(2 / π) * (overlap B * (√β)⁻¹) -/ ring

def expo (k : ℕ) : Mat := .of fun i j => Numerics.exponent k i j
lemma expo_pos (k) : (expo k).PosDef := by
  convert (Matrix.PosDef.diagonal (d := fun _ : Fin 4 => (1 / 1073741824 : ℝ)) (by simp)).add_posSemidef
    (Matrix.posSemidef_conjTranspose_mul_self (.of fun r i : Fin 4 => Numerics.root k r i))
  --> ⊢ expo k = (Matrix.diagonal fun x => 1 / 1073741824) + (Matrix.of fun r i => Numerics.root k ↑r ↑i)ᴴ * Matrix.of fun r i => Numerics.root k ↑r ↑i
  ext i j; /-> i j : Fin 4  ⊢ expo k i j = (… + …) i j -/ simp [expo, Numerics.exponent, Matrix.diagonal_apply, Matrix.mul_apply, sum_range, Fin.val_inj]
lemma gs_smooth (B) : ContDiff ℝ (⊤ : ℕ∞) (gs B) :=
  ((ContDiff.sum fun i _ => .sum fun j _ => contDiff_const.mul ((contDiff_apply ℝ V i).inner ℝ (contDiff_apply ℝ V j))).neg.div_const 2).exp
lemma gs_deriv (h : B.PosDef) (x i k) : fderiv ℝ (gs B) x (dir i k) = -(∑ a, B i a * x a k) * gs B x := by
  have l (a) := ((hasDerivAt_id (0 : ℝ)).smul_const (dir i k a)).const_add (x a)
  --> l : ∀ (a : Fin 4), HasDerivAt (fun x_1 => x a + id x_1 • dir i k a) (1 • dir i k a) 0
  have : HasLineDerivAt ℝ (gs B) _ x (dir i k) :=
    ((HasDerivAt.fun_sum (u := univ) fun a _ => HasDerivAt.fun_sum (u := univ) fun b _ => ((l a).inner ℝ (l b)).const_mul (B a b)).fun_neg.div_const 2).exp
  --> this : HasLineDerivAt ℝ (gs B) (rexp ((-∑ i_1, ∑ i_2, B i_1 i_2 * ⟪x i_1 + id 0 • dir i k i_1, x i_2 + id 0 • dir i k i_2⟫) / 2) * ((-∑ i_1, ∑ i_2, B i_1 i_2 * (⟪x i_1 + id 0 • dir i k i_1, 1 • dir i k i_2⟫ + ⟪1 • dir i k i_1, x i_2 + id 0 • dir i k i_2⟫)) / 2)) x (dir i k)
  rw [← DifferentiableAt.lineDeriv_eq_fderiv ((gs_smooth B).differentiable (by simp) x), this.lineDeriv, mul_comm]
  --> ⊢ (-∑ i_1, ∑ i_2, B i_1 i_2 * (⟪x i_1 + id 0 • dir i k i_1, 1 • dir i k i_2⟫ + ⟪1 • dir i k i_1, x i_2 + id 0 • dir i k i_2⟫)) / 2 * rexp ((-∑ i_1, ∑ i_2, B i_1 i_2 * ⟪x i_1 + id 0 • dir i k i_1, x i_2 + id 0 • dir i k i_2⟫) / 2) = …
  have s (a) : B a i = B i a := h.1.apply i a
  have d (a) (y : V) : ⟪y, dir i k a⟫ = if a = i then y k else 0 := by by_cases e : a = i <;> simp [dir, e, EuclideanSpace.inner_single_right]
  simp [gs, real_inner_comm _ (dir i k _), d, mul_add, sum_add_distrib, s]

lemma element_eq (k l) : nu ^ 4 * Numerics.element k l = overlap (expo k + expo l) *
    (∑ i, ∑ a, ∑ b, expo k i a * expo l i b / (2 * if i.val < 2 then Numerics.heavy else 1) * (3 * (expo k + expo l)⁻¹ a b) +
      ∑ i, ∑ j ∈ Iio i, charge (kinds i) * charge (kinds j) * (√(2 / π) /
        √((expo k + expo l)⁻¹ i i + (expo k + expo l)⁻¹ j j - (expo k + expo l)⁻¹ i j - (expo k + expo l)⁻¹ j i)) + 4 * Numerics.ceiling) := by
  unfold Numerics.element; extract_lets B adj det moving pairs
  --> B adj : ℕ → ℕ → ℝ;  det moving pairs : ℝ
  --> ⊢ nu ^ 4 * ((moving / det + pairs + 4 * Numerics.ceiling) / √det ^ 3) = …
  have s (i : Fin 4) (a : Fin 3) : (i.succAbove a).val = if a.val < i.val then a.val else a.val + 1 := by revert i a; /-> ⊢ ∀ (i : Fin 4) (a : Fin 3), ↑(i.succAbove a) = if ↑a < ↑i then ↑a else ↑a + 1 -/ decide
  have a (i j : Fin 4) : (expo k + expo l).adjugate i j = adj i j := by
    simp only [Matrix.adjugate_fin_succ_eq_det_submatrix, Matrix.det_fin_three, Matrix.submatrix_apply, Matrix.add_apply, expo, Matrix.of_apply, s]; rfl
  have d : (expo k + expo l).det = det := by simp only [Matrix.det_eq_sum_mul_adjugate_row _ (0 : Fin 4), a, det, sum_range]; /-> ⊢ ∑ x, (expo k + expo l) 0 x * adj ↑x ↑0 = ∑ i, B 0 ↑i * adj (↑i) 0 -/ rfl
  have i (i j : Fin 4) : (expo k + expo l)⁻¹ i j = adj i j / det := by simp [Matrix.inv_def, a, d, inv_mul_eq_div]
  have c (i j : Fin 4) : charge (kinds i) * charge (kinds j) = if i.val / 2 = j.val / 2 then 1 else -1 := by
    fin_cases i <;> fin_cases j <;> simp [charge, kinds]
  rw [overlap, d, ← mul_div_assoc, mul_div_right_comm]; congr 3
  --> ⊢ moving / det = …
  · simp only [moving, sum_range, i, sum_div, mul_div_assoc]; /-> ⊢ ∑ x, ∑ x_1, ∑ x_2, Numerics.exponent k ↑x ↑x_1 * (Numerics.exponent l ↑x ↑x_2 / (2 * if ↑x < 2 then Numerics.heavy else 1)) * (3 * (adj ↑x_1 ↑x_2 / det)) = ∑ x, ∑ x_1, ∑ x_2, expo k x x_1 * (expo l x x_2 / (2 * if ↑x < 2 then Numerics.heavy else 1)) * (3 * (adj ↑x_1 ↑x_2 / det)) -/ rfl
  --> ⊢ pairs = …
  · simp only [pairs, i, c, ← add_div, ← sub_div]; rw [sum_range]; refine sum_congr rfl fun i _ => ?_
    --> i : Fin 4;  x✝ : i ∈ univ
    --> ⊢ ∑ j ∈ range ↑i, (if ↑i / 2 = j / 2 then 1 else -1) * (√(2 / π) / √((adj ↑i ↑i + adj j j - adj (↑i) j - adj j ↑i) / det)) = ∑ x < i, (if ↑i / 2 = ↑x / 2 then 1 else -1) * (√(2 / π) / √((adj ↑i ↑i + adj ↑x ↑x - adj ↑i ↑x - adj ↑x ↑i) / det))
    rw [← Nat.Iio_eq_range, ← Fin.map_valEmbedding_Iio, sum_map]; /-> ⊢ ∑ x < i, (if ↑i / 2 = Fin.valEmbedding x / 2 then 1 else -1) * (√(2 / π) / √((adj ↑i ↑i + adj (Fin.valEmbedding x) (Fin.valEmbedding x) - adj (↑i) (Fin.valEmbedding x) - adj (Fin.valEmbedding x) ↑i) / det)) = … -/ rfl

theorem not_claim (F : Facts) (hm : massRatio = Numerics.heavy) (m0 : 0 < Numerics.heavy) : ¬Claim (-Numerics.ceiling) := fun h => by
  --> ⊢ False
  obtain ⟨-, -, -, -, -, -, -, -, -, -, -, -, -, -, -, -, -, F, -⟩ := F
  --> F : ∑ k ∈ range (Numerics.setting 6), ∑ l ∈ range (Numerics.setting 6), Numerics.amplitude k * Numerics.amplitude l * Numerics.element k l < 0
  generalize range (Numerics.setting 6) = s at F; generalize Numerics.amplitude = c at F
  --> s : Finset ℕ;  c : ℕ → ℝ;  F : ∑ k ∈ s, ∑ l ∈ s, c k * c l * Numerics.element k l < 0
  let ψ (x) := ∑ k ∈ s, c k * gs (expo k) x
  have sm : ContDiff ℝ (⊤ : ℕ∞) ψ := .sum fun k _ => contDiff_const.mul (gs_smooth _)
  have P (k l) := (expo_pos k).add (expo_pos l)
  --> P : ∀ (k l : ℕ), (expo k + expo l).PosDef
  have ms (i : Fin 4) : mass (kinds i) = if i.val < 2 then Numerics.heavy else 1 := by simp [mass, kinds, hm]
  have mp (i) : 0 < mass (kinds i) := by rw [ms]; /-> ⊢ 0 < if ↑i < 2 then Numerics.heavy else 1 -/ positivity
  have two {f : ℕ → ℕ → Four → ℝ} {v : ℕ → ℕ → ℝ} (h : ∀ k l, HasInt volume (f k l) (v k l)) :=
    HasInt.sum (s := s) fun k _ => HasInt.sum (s := s) fun l _ => (h k l).mul (c k * c l)
  --> two : ∀ {f : ℕ → ℕ → Four → ℝ} {v : ℕ → ℕ → ℝ}, (∀ (k l : ℕ), HasInt volume (f k l) (v k l)) → HasInt volume (fun x => ∑ i ∈ s, ∑ i_1 ∈ s, c i * c i_1 * f i i_1 x) (∑ i ∈ s, ∑ i_1 ∈ s, c i * c i_1 * v i i_1)
  have sq' (u : ℕ → ℝ) (w : ℝ) : w * (∑ k ∈ s, c k * u k) ^ 2 = ∑ k ∈ s, ∑ l ∈ s, c k * c l * (w * (u k * u l)) := by
    rw [sq, sum_mul_sum]; simp only [mul_sum]; /-> ⊢ ∑ x ∈ s, ∑ i ∈ s, w * (c x * u x * (c i * u i)) = ∑ k ∈ s, ∑ l ∈ s, c k * c l * (w * (u k * u l)) -/ exact sum_congr rfl fun _ _ => sum_congr rfl fun _ _ => by ring
  have N := (two fun k l => int_gs (P k l)).congr (g := fun x => ψ x ^ 2) (fun x => by simpa [gs_add] using sq' (fun k => gs (expo k) x) 1) rfl
  --> N : HasInt volume (fun x => ψ x ^ 2) (∑ i ∈ s, ∑ i_1 ∈ s, c i * c i_1 * overlap (expo i + expo i_1))
  have U := (two fun k l => HasInt.sum (s := univ) fun i _ => HasInt.sum (s := Iio i) fun j h =>
    (int_coulomb (P k l) (mem_Iio.1 h).ne').mul (charge (kinds i) * charge (kinds j))).congr (g := fun x => coulomb kinds x * ψ x ^ 2) (fun x => by
      --> x : Fin 4 → Space
      --> ⊢ coulomb kinds x * ψ x ^ 2 = ∑ i ∈ s, ∑ i_1 ∈ s, c i * c i_1 * ∑ i_2, ∑ i_3 < i_2, charge (kinds i_2) * charge (kinds i_3) * (gs (expo i + expo i_1) x / ‖x i_2 - x i_3‖)
      simp only [ψ]; rw [sq']; simp only [coulomb, sum_mul, gs_add, div_mul_eq_mul_div]; simp only [mul_div_assoc]) rfl
  --> U : HasInt volume (fun x => coulomb kinds x * ψ x ^ 2) (∑ i ∈ s, ∑ i_1 ∈ s, c i * c i_1 * ∑ i_2, ∑ i_3 < i_2, charge (kinds i_2) * charge (kinds i_3) * (overlap (expo i + expo i_1) * (√(2 / π) / √((expo i + expo i_1)⁻¹ i_2 i_2 + (expo i + expo i_1)⁻¹ i_3 i_3 - (expo i + expo i_1)⁻¹ i_2 i_3 - (expo i + expo i_1)⁻¹ i_3 i_2))))
  have T := (two fun k l => HasInt.sum (s := univ) fun i _ => HasInt.sum (s := univ) fun a _ => HasInt.sum (s := univ) fun b _ =>
    (int_inner (P k l) a b).mul (expo k i a * expo l i b / (2 * mass (kinds i)))).congr (g := density ψ) (fun x => by
      --> x : Four
      --> ⊢ density ψ x = ∑ i ∈ s, ∑ i_1 ∈ s, c i * c i_1 * ∑ i_2, ∑ i_3, ∑ i_4, expo i i_2 i_3 * expo i_1 i_2 i_4 / (2 * mass (kinds i_2)) * (⟪x i_3, x i_4⟫ * gs (expo i + expo i_1) x)
      have d (m) : fderiv ℝ ψ x m = ∑ k ∈ s, c k * fderiv ℝ (gs (expo k)) x m := by
        rw [(HasFDerivAt.fun_sum fun k _ => ((gs_smooth (expo k)).differentiable (by simp) x).hasFDerivAt.const_mul (c k)).fderiv]; /-> ⊢ (∑ i ∈ s, c i • fderiv ℝ (gs (expo i)) x) m = ∑ k ∈ s, c k * (fderiv ℝ (gs (expo k)) x) m -/ simp
      simp only [density, d, div_eq_inv_mul, sq', sum_comm (s := univ) (t := s), ← mul_sum _ _ (c _ * c _)]
      --> ⊢ ∑ x_1 ∈ s, ∑ x_2 ∈ s, c x_1 * c x_2 * ∑ i, ∑ i_1, (2 * mass (kinds i))⁻¹ * ((fderiv ℝ (gs (expo x_1)) x) (dir i i_1) * (fderiv ℝ (gs (expo x_2)) x) (dir i i_1)) = ∑ x_1 ∈ s, ∑ x_2 ∈ s, c x_1 * c x_2 * ∑ x_3, ∑ x_4, ∑ x_5, (2 * mass (kinds x_3))⁻¹ * (expo x_1 x_3 x_4 * expo x_2 x_3 x_5) * (⟪x x_4, x x_5⟫ * gs (expo x_1 + expo x_2) x)
      refine sum_congr rfl fun k _ => sum_congr rfl fun l _ => congrArg _ (sum_congr rfl fun i _ => ?_)
      --> k : ℕ;  x✝² : k ∈ s;  l : ℕ;  x✝¹ : l ∈ s;  i : Fin 4;  x✝ : i ∈ univ
      --> ⊢ ∑ i_1, (2 * mass (kinds i))⁻¹ * ((fderiv ℝ (gs (expo k)) x) (dir i i_1) * (fderiv ℝ (gs (expo l)) x) (dir i i_1)) = ∑ x_1, ∑ x_2, (2 * mass (kinds i))⁻¹ * (expo k i x_1 * expo l i x_2) * (⟪x x_1, x x_2⟫ * gs (expo k + expo l) x)
      simp only [gs_deriv (expo_pos _), gs_add, inner3, Fin.sum_univ_four, Fin.sum_univ_three]; ring) rfl
  --> T : HasInt volume (density ψ) (∑ i ∈ s, ∑ i_1 ∈ s, c i * c i_1 * ∑ i_2, ∑ i_3, ∑ i_4, expo i i_2 i_3 * expo i_1 i_2 i_4 / (2 * mass (kinds i_2)) * (overlap (expo i + expo i_1) * (3 * (expo i + expo i_1)⁻¹ i_3 i_4)))
  have E : (∫ x, density ψ x) + (∫ x, coulomb kinds x * ψ x ^ 2) + 4 * Numerics.ceiling * ∫ x, ψ x ^ 2 < 0 := by
    refine lt_of_eq_of_lt ?_ (mul_neg_of_pos_of_neg (pow_pos nu_pos 4) F)
    --> ⊢ … = nu ^ 4 * ∑ k ∈ s, ∑ l ∈ s, c k * c l * Numerics.element k l
    simp only [T.2, U.2, N.2, mul_sum s, ← sum_add_distrib (s := s)]
    refine sum_congr rfl fun k _ => sum_congr rfl fun l _ => ?_
    --> k : ℕ;  x✝¹ : k ∈ s;  l : ℕ;  x✝ : l ∈ s  ⊢ (long)
    simp only [mul_left_comm _ (overlap _), ← mul_sum _ _ (overlap _), ms]
    linear_combination -c k * c l * element_eq k l
  have pos (x i k) : 0 ≤ fderiv ℝ ψ x (dir i k) ^ 2 / (2 * mass (kinds i)) := by have := mp i; /-> this : 0 < mass (kinds i) -/ positivity
  have := claim_smooth h sm N.1 (fun i k => (T.1.mul_const (2 * mass (kinds i))).mono' (Measurable.aestronglyMeasurable (by fun_prop)) (ae_of_all _ fun x => by
    --> i : Fin 4;  k : Fin 3;  x : Four
    --> ⊢ ‖(fderiv ℝ ψ x) (dir i k) ^ 2‖ ≤ density ψ x * (2 * mass (kinds i))
    rw [norm_of_nonneg (sq_nonneg _), ← div_le_iff₀ (mul_pos two_pos (mp i))]
    --> ⊢ (fderiv ℝ ψ x) (dir i k) ^ 2 / (2 * mass (kinds i)) ≤ density ψ x
    exact (single_le_sum (fun k _ => pos x i k) (mem_univ k)).trans (single_le_sum (fun i _ => sum_nonneg fun k _ => pos x i k) (mem_univ i)))) U.1
    ((integral_nonneg fun _ => sq_nonneg _).lt_of_ne' fun z => by
      --> z : ∫ (x : Four), ψ x ^ 2 = 0
      have := (integral_eq_zero_iff_of_nonneg (fun _ => sq_nonneg _) N.1).1 z
      --> this : (fun x => ψ x ^ 2) =ᵐ[volume] 0
      rw [z, integral_eq_zero_of_ae (f := fun x => coulomb kinds x * ψ x ^ 2) (this.mono fun x h => mul_eq_zero_of_right _ h)] at E
      --> E : (∫ (x : Four), density ψ x) + 0 + 4 * Numerics.ceiling * 0 < 0
      have : 0 ≤ ∫ x, density ψ x := integral_nonneg fun x => sum_nonneg fun i _ => sum_nonneg fun k _ => pos x i k
      linarith only [E, this])
  --> this : 4 * -Numerics.ceiling * ∫ (x : Four), ψ x ^ 2 ≤ (∫ (x : Four), density ψ x) + ∫ (x : Fin 4 → Space), coulomb kinds x * ψ x ^ 2
  linarith only [E, this]

end EP
end

theorem main : Facts → Claim (-0.1492185) ∧ ¬Claim (-0.1289986) := fun F =>
  have h : 0 < Numerics.heavy := by unfold Numerics.heavy; /-> ⊢ 0 < 1 -/ norm_num
  ⟨EP.claim_of_bound (fun k => by unfold mass massRatio Numerics.heavy; /-> ⊢ (0 < if k.positive = true then 1 else 1) ∧ (if k.positive = true then 1 else 1) ≤ 1 -/ split_ifs <;> norm_num)
    (EP.certified F h (by unfold Numerics.bound; norm_num)), EP.not_claim F (by unfold massRatio Numerics.heavy; norm_num) h⟩
```
